# The mean energy of BNH₄O along a stretch: bounds proved in Lean

## Problem

I want rigorous lower and upper bounds on the mean of E(t) over 1.6 ≤ t ≤ 2.4, in hartree, where E(t) is the ground-state energy of BNH₄O (SMILES BNO, 24 electrons). Here t is one N–H distance, in bohr. The Lean file below lists the nuclei in bohr: those in `moving` are moved by t along the z axis, and the others stay still. The Hamiltonian is the nonrelativistic Coulomb one, with point nuclei clamped at each geometry, and the energy includes their repulsion.

## Result

The exact value is between -169.601587 and -156.281445. The bounds differ by 7.9% of the size of the lower one.

## The claim in Lean 4

```lean
import Mathlib

open MeasureTheory

abbrev Space := EuclideanSpace ℝ (Fin 3)

/-- `N` quantum particles: their masses, their potential energy, and a condition on their wave function. -/
structure Particles (N : ℕ) where
  mass : Fin N → ℝ
  potential : (Fin N → Space) → ℝ
  Allowed : ((Fin N → Space) → ℝ) → Prop

def Particles.IsState {N : ℕ} (S : Particles N) (ψ : (Fin N → Space) → ℝ) : Prop :=
  ContDiff ℝ (⊤ : ℕ∞) ψ ∧ HasCompactSupport ψ ∧ S.Allowed ψ ∧ ∫ x, ψ x ^ 2 = 1

noncomputable def kinetic {N : ℕ} (mass : Fin N → ℝ) (ψ : (Fin N → Space) → ℝ)
    (x : Fin N → Space) : ℝ :=
  ∑ i, ∑ k, fderiv ℝ ψ x (Pi.single i (EuclideanSpace.single k 1)) ^ 2 / (2 * mass i)

noncomputable def Particles.energy {N : ℕ} (S : Particles N) (ψ : (Fin N → Space) → ℝ) : ℝ :=
  ∫ x, (kinetic S.mass ψ x + S.potential x * ψ x ^ 2)

noncomputable def Particles.groundEnergy {N : ℕ} (S : Particles N) : ℝ :=
  sInf (S.energy '' {ψ | S.IsState ψ})

/-- The Pauli principle for electrons, of which the first `up` have spin up and the rest spin down. -/
def Pauli {N : ℕ} (up : ℕ) (ψ : (Fin N → Space) → ℝ) : Prop :=
  ∀ i j : Fin N, i ≠ j → (i.val < up ↔ j.val < up) → ∀ x, ψ (x ∘ Equiv.swap i j) = -ψ x

/-- The Coulomb energy of electrons at `x`, among nuclei given as (charge, position). -/
noncomputable def coulomb {N : ℕ} (nuclei : List (ℝ × Space)) (x : Fin N → Space) : ℝ :=
  ∑ i, ((∑ j ∈ Finset.Iio i, 1 / ‖x i - x j‖) - (nuclei.map fun n => n.1 / ‖x i - n.2‖).sum)

/-- The Coulomb repulsion of the nuclei, with each pair counted once. -/
noncomputable def nuclearRepulsion : List (ℝ × Space) → ℝ
  | [] => 0
  | n :: rest => (rest.map fun m => n.1 * m.1 / ‖n.2 - m.2‖).sum + nuclearRepulsion rest

/-- `N` electrons, `up` of them with spin up, among fixed nuclei. -/
noncomputable def molecule (N up : ℕ) (nuclei : List (ℝ × Space)) : Particles N where
  mass _ := 1
  potential x := coulomb nuclei x + nuclearRepulsion nuclei
  Allowed := Pauli up

/-- The same particles, with a further condition on their wave function. -/
def Particles.restrict {N : ℕ} (S : Particles N) (P : ((Fin N → Space) → ℝ) → Prop) : Particles N :=
  { S with Allowed := fun ψ => S.Allowed ψ ∧ P ψ }

/-- The same particles, with `V` added to their potential energy. -/
def Particles.perturb {N : ℕ} (S : Particles N) (V : (Fin N → Space) → ℝ) : Particles N :=
  { S with potential := fun x => S.potential x + V x }

/-- The energy levels, by the min-max principle. They are counted from 0, with multiplicity. -/
noncomputable def Particles.level {N : ℕ} (S : Particles N) (k : ℕ) : ℝ :=
  sInf {E | ∃ ψ : Fin (k + 1) → (Fin N → Space) → ℝ, ∀ c : Fin (k + 1) → ℝ, ∑ a, c a ^ 2 = 1 →
    S.IsState (∑ a, c a • ψ a) ∧ S.energy (∑ a, c a • ψ a) ≤ E}

noncomputable def mean {N : ℕ} (f ψ : (Fin N → Space) → ℝ) : ℝ :=
  ∫ x, f x * ψ x ^ 2

/-- The value of `A` in the ground state, or its least value if there are several: the lower limit of
`A ψ` as the energy of `ψ` tends to the lowest. -/
noncomputable def Particles.groundValue {N : ℕ} (S : Particles N) (A : ((Fin N → Space) → ℝ) → ℝ) : ℝ :=
  sSup {a | ∃ ε > 0, ∀ ψ, S.IsState ψ → S.energy ψ ≤ S.groundEnergy + ε → a ≤ A ψ}

/-- The nuclei, moved by `t` along the z axis. -/
noncomputable def shifted (t : ℝ) (nuclei : List (ℝ × Space)) : List (ℝ × Space) :=
  nuclei.map fun n => (n.1, n.2 + !₂[0, 0, t])

noncomputable def still : List (ℝ × Space) :=
  [(5, !₂[2.053, 0, -1.559]), (7, !₂[0, 0, 0]), (8, !₂[-2.562, 0, -0.758]),
   (1, !₂[1.743, 0, -3.752]), (1, !₂[4.045, 0, -0.608]), (1, !₂[-2.551, 0, -2.585])]

noncomputable def moving : List (ℝ × Space) :=
  [(1, !₂[0, 0, 0])]

noncomputable def curve (t : ℝ) : ℝ :=
  (molecule 24 12 (still ++ shifted t moving)).groundEnergy

noncomputable def quantity : ℝ :=
  (∫ t in (1.6 : ℝ)..2.4, curve t) / (2.4 - 1.6)

def Claim (bound : ℝ) : Prop :=
  bound ≤ quantity
```

## Numerical facts

These assertions were checked in ball arithmetic. The proof assumes them, as the proposition `Facts` about exact real numbers, with their definitions in the namespace `Numerics`. A body of `...` stands for an array in the certificate.

```python
bits = 96
# A pool of Gaussians (exponent, centre), and sparse sums of them.
def NP() -> Nat: ...
def pa(k: Nat) -> Real: ...
def pn(k: Nat, d: Nat) -> Nat: ...
def ln(v: Nat) -> Nat: ...
def ix(v: Nat, l: Nat) -> Nat: ...
def co(v: Nat, l: Nat) -> Real: ...
def par(i: Nat) -> Real: ...
@table(NP(), 3)
def pc(k: Nat, d: Nat) -> Real:
    return pn(k, d) / 1000000000 - 100
def va(v: Nat, l: Nat) -> Real:
    return pa(ix(v, l))
def nq(x: Real, y: Real, z: Real) -> Real:
    return x*x + y*y + z*z
def sel(i: Nat, x: Real, y: Real, z: Real) -> Real:
    return x if i == 0 else (y if i == 1 else z)
pi0 = pi
cK = 2/sqrt(pi)
def vol(a: Real) -> Real:
    t = pi0/a
    return t*sqrt(t)
@table(52, NP())
def dn(v: Nat, k: Nat) -> Real:
    return sum((co(v, l) if ix(v, l) == k else 0) for l in range(ln(v)))
def ZZ(A: Nat) -> Real:
    return 5 if A == 0 else (7 if A == 1 else (8 if A == 2 else 1))
# The six fixed nuclei, then five positions of the moving one.
def nun(A: Nat, d: Nat) -> Nat:
    return 1000000*((102053 if A == 0 else (97438 if A == 2 else (101743 if A == 3 else (104045 if A == 4 else (97449 if A == 5 else 100000))))) if d == 0 else (100000 if d == 1 else (98441 if A == 0 else (100000 if A == 1 else (99242 if A == 2 else (96248 if A == 3 else (99392 if A == 4 else (97415 if A == 5 else 100400+200*A))))))))
@table(11, 3)
def nuc(A: Nat, d: Nat) -> Real:
    return nun(A, d) / 1000000000 - 100
def I0(b: Real, q: Real) -> Real:
    r = sqrt(q)
    return erf(b*r)/(r*cK) if 0.00000000012345 < q else b*boys(0, q*b*b)
def KK(s: Real, q: Real) -> Real:
    return cK*I0(1/sqrt(s), q)
#F pool
assert all(ix(v, l) < NP() and 0 <= va(v, l) and all(abs(pc(ix(v, l), d)) <= 48 for d in range(3)) for v in range(52) for l in range(ln(v)))
#F one
assert ln(28) == 1 and va(28, 0) == 0 and co(28, 0) == 1 and all(0 < va(15, l) for l in range(ln(15)))

# ---- 1/r between sums of Gaussians
def lc0(A: Nat) -> Real: ...
def lr0(A: Nat) -> Real: ...
def lh(A: Nat) -> Real: ...
def lN(A: Nat) -> Nat: ...
def rad(v: Nat, q: Real) -> Real:
    return sum(co(v, l)*exp(-va(v, l)*q) for l in range(ln(v)))
def rr(A: Nat, i: Nat) -> Real:
    return lr0(A)*exp(lh(A)*i)
def ladl(A: Nat, r: Real) -> Real:
    return ZZ(A)/r + co(7+A, 0)*va(7+A, 0)*exp(-va(7+A, 0)*r**2)
def ladr(A: Nat, r: Real) -> Real:
    return rad(A, r**2) + lc0(A) + co(7+A, 0)*exp(-va(7+A, 0)*r**2)/(4*r**2)
#F cpos
assert all(0 <= co(v, l) for v in range(15) for l in range(ln(v)))
#F lad
assert all(ln(7+A) == 1 and 0 < lr0(A) and ZZ(A)*lr0(A) + co(7+A, 0)*va(7+A, 0)*lr0(A)**2 <= co(7+A, 0)*exp(-va(7+A, 0)*lr0(A)**2)/4 and ladl(A, rr(A, lN(A))) <= lc0(A) and 0 <= lc0(A) and all(ladl(A, rr(A, i)) <= ladr(A, rr(A, i+1)) for i in range(lN(A))) for A in range(7))
#F low
assert 0 < lr0(7) and 0 <= lc0(7) and rad(14, 0) <= 1/lr0(7) and rad(14, rr(7, lN(7))**2) <= lc0(7) and all(rad(14, rr(7, i)**2) <= 1/rr(7, i+1) for i in range(lN(7)))
#F cent
assert all(pn(ix(7*t+A, l), d) == nun(A, d) for t in range(2) for A in range(6) for l in range(ln(7*t+A)) for d in range(3))
#F mov
assert all(ln(21+10*t+j) == ln(6+7*t) and all(va(21+10*t+j, l) == va(6+7*t, l) and co(21+10*t+j, l) <= -(co(6+7*t, l)*exp(va(6+7*t, l)/100)) and all(pn(ix(21+10*t+j, l), d) == nun(6+j, d) for d in range(3)) for l in range(ln(6+7*t))) for t in range(2) for j in range(5))
#F rel
assert all(dn(16, k) + dn(20, k) + sum(dn(A, k) for A in range(6)) <= par(0)*dn(28, k) and dn(30, k) + sum(dn(7+A, k) for A in range(6)) <= 1/2*dn(28, k) and dn(50, k) + dn(18, k) <= dn(17, k) + dn(20, k) and dn(51, k) + dn(19, k) + dn(26, k) + par(1)*dn(28, k) <= dn(30, k) and all(dn(40+j, k) <= dn(18, k) + dn(21+j, k) and dn(45+j, k) <= dn(19, k) + dn(31+j, k) for j in range(5)) for k in range(NP()))
#F poi
assert 0 < par(1) and ln(26) == ln(17) and all(ix(26, l) == ix(17, l) and 0 < va(17, l) and 0 <= co(17, l) and co(17, l)/(2*va(17, l)) <= co(26, l) for l in range(ln(17)))

# ---- Pointwise inequalities in space, by Taylor bounds on boxes
def sQ(k: Nat, i: Nat) -> Real: ...
def cs(A: Nat) -> Real: ...
def cR(A: Nat) -> Real: ...
def brk(i: Nat) -> Real: ...
def qmin(x: Real, y: Real, z: Real, a: Real, b: Real, c: Real) -> Real:
    return nq(max(abs(x)-a, 0), max(abs(y)-b, 0), max(abs(z)-c, 0))
def nxt(n: Nat, b: Real, q: Real, e: Real, p: Real) -> Real:
    return ((2*real(n)+1)*p - b**(2*n+1)*e)/(2*q) if 0.00000000012345 < q else b**(2*(n+1)+1)*boys(n+1, q*b*b)
def cell(v: Nat, m: Nat, s: Real, x: Real, y: Real, z: Real, a: Real, b: Real, c: Real) -> Real:
    T = m + ln(v)
    H = nq(a, b, c)
    @table(T)
    def id(k: Nat) -> Nat:
        return ix(15, k) if k < m else ix(v, k-m)
    @table(T, 3)
    def d(k: Nat, i: Nat) -> Real:
        return sel(i, x, y, z) - pc(id(k), i)
    @table(T)
    def Q(k: Nat) -> Real:
        return nq(d(k, 0), d(k, 1), d(k, 2))
    @table(m)
    def be(k: Nat) -> Real:
        return 1/sqrt(s + 1/va(15, k))
    @table(m)
    def ee(k: Nat) -> Real:
        return exp(-Q(k)*be(k)**2)
    @table(m)
    def J0(k: Nat) -> Real:
        return I0(be(k), Q(k))
    @table(m)
    def J1(k: Nat) -> Real:
        return nxt(0, be(k), Q(k), ee(k), J0(k))
    @table(m)
    def J2(k: Nat) -> Real:
        return nxt(1, be(k), Q(k), ee(k), J1(k))
    @table(T)
    def f0(k: Nat) -> Real:
        return co(15, k)*cK*J0(k) if k < m else co(v, k-m)*exp(-pa(id(k))*Q(k))
    @table(T)
    def f1(k: Nat) -> Real:
        return co(15, k)*cK*J1(k) if k < m else pa(id(k))*f0(k)
    @table(T)
    def f2(k: Nat) -> Real:
        return co(15, k)*cK*J2(k) if k < m else pa(id(k))*f1(k)
    def f3(k: Nat, w: Real) -> Real:
        return abs(co(15, k)*cK)*(exp(be(k)**2*(Q(k)-w))*nxt(2, be(k), Q(k), ee(k), J2(k))) if k < m else abs(co(v, k-m))*(pa(id(k))**3*exp(-pa(id(k))*w))
    def rem(k: Nat) -> Real:
        E = 2*(abs(d(k, 0))*a + abs(d(k, 1))*b + abs(d(k, 2))*c)
        return f3(k, qmin(d(k, 0), d(k, 1), d(k, 2), a, b, c))*(E+H)**3/6 + abs(f2(k))*(H*(E+H/2))
    def gr(i: Nat) -> Real:
        return sum(f1(k)*d(k, i) for k in range(T))
    def he(i: Nat, j: Nat) -> Real:
        return sum(f2(k)*d(k, i)*d(k, j) for k in range(T))
    t = sum(f1(k) for k in range(T))
    return sum(f0(k) - rem(k) for k in range(T)) - 2*(abs(gr(0))*a + abs(gr(1))*b + abs(gr(2))*c) - (abs(2*he(0, 0)-t)*a*a + abs(2*he(1, 1)-t)*b*b + abs(2*he(2, 2)-t)*c*c) - 4*(abs(he(0, 1))*a*b + abs(he(0, 2))*a*c + abs(he(1, 2))*b*c)
def sfree(x: Real, y: Real, z: Real) -> Real:
    return nq(x, y, z)/6 if 8000.123 < nq(x, y, z) else min(3 + nq(x, y, z)/6, 1/(0.001 + sum(sQ(k, 4)/(1 + sQ(k, 3)*nq(x-sQ(k, 0), y-sQ(k, 1), z-sQ(k, 2)))**2 for k in range(16))))
def swid(x: Real, y: Real, z: Real, a: Real, b: Real, c: Real) -> Real:
    def f(A: Nat) -> Real:
        return cs(A) if qmin(x-nuc(A, 0), y-nuc(A, 1), z-nuc(A, 2), a, b, c) <= cR(A)**2 else 0
    return max(max(0.001, sfree(x, y, z)), max(f(0), max(f(1), f(2))))
def leaf(v: Nat, x: Real, y: Real, z: Real, a: Real, b: Real, c: Real) -> Real:
    s = swid(x, y, z, a, b, c)
    return cell(v, ln(15), s, x, y, z, a, b, c) - cK/sqrt(s+s)/2 if v == 16 else cell(v, 0, s, x, y, z, a, b, c)
def ok(n: Nat, v: Nat, x: Real, y: Real, z: Real, a: Real, b: Real, c: Real) -> Nat:
    return 0 if n == 0 else (1 if 0 < leaf(v, x, y, z, a, b, c) else ((0 if ok(n-1, v, x-a/2, y, z, a/2, b, c) == 0 else ok(n-1, v, x+a/2, y, z, a/2, b, c)) if b <= a and c <= a else ((0 if ok(n-1, v, x, y-b/2, z, a, b/2, c) == 0 else ok(n-1, v, x, y+b/2, z, a, b/2, c)) if c <= b else (0 if ok(n-1, v, x, y, z-c/2, a, b, c/2) == 0 else ok(n-1, v, x, y, z+c/2, a, b, c/2)))))
def top(v: Nat, i: Nat, j: Nat, k: Nat) -> Nat:
    return ok(70, v, (brk(i)+brk(i+1))/2, (brk(j)+brk(j+1))/2, (brk(k)+brk(k+1))/2, (brk(i+1)-brk(i))/2, (brk(j+1)-brk(j))/2, (brk(k+1)-brk(k))/2)
def far(v: Nat) -> Real:
    return sum((co(v, l) if va(v, l) == 0 else -(abs(co(v, l))*exp(-va(v, l)*4000000))) for l in range(ln(v)))
# In each top box, a short sum u lies below the long sum v.
def dn2(v: Nat, k: Nat) -> Real:
    return sum((co(v, l) if ix(v, l) == k else 0) for l in range(ln(v)))
def lowb(c: Real, p: Nat, i: Nat, j: Nat, k: Nat) -> Real:
    return c if pa(p) == 0 else min(c, 0)*exp(-pa(p)*qmin((brk(i)+brk(i+1))/2-pc(p, 0), (brk(j)+brk(j+1))/2-pc(p, 1), (brk(k)+brk(k+1))/2-pc(p, 2), (brk(i+1)-brk(i))/2, (brk(j+1)-brk(j))/2, (brk(k+1)-brk(k))/2))
def diff(v: Nat, u: Nat, i: Nat, j: Nat, k: Nat) -> Real:
    return sum(lowb(dn(v, p)-dn2(u, p), p, i, j, k) for p in range(NP()))
def sub(v: Nat, i: Nat) -> Nat:
    return 52+8000*v+i
#F brk
assert brk(0) == -2048 and brk(20) == 2048 and all(0 <= pa(p) for p in range(NP()))
# Every sum is even in y, so half of the boxes suffice.
def mi(v: Nat, l: Nat) -> Nat: ...
#F mir
assert all(mi(v, l) < ln(v) and mi(v, mi(v, l)) == l and co(v, mi(v, l)) == co(v, l) and va(v, mi(v, l)) == va(v, l) and pn(ix(v, mi(v, l)), 0) == pn(ix(v, l), 0) and pn(ix(v, mi(v, l)), 2) == pn(ix(v, l), 2) and pn(ix(v, mi(v, l)), 1) + pn(ix(v, l), 1) == 200000000000 for v in range(52) for l in range(ln(v)))
#F phi
assert 0 < far(16) and all(brk(i//20 % 20+1) <= 0 or top(16, i//400, i//20 % 20, i % 20) != 0 for i in range(8000))
#F box
assert all(0 < far(40+v) and all(brk(i//20 % 20+1) <= 0 or top(40+v, i//400, i//20 % 20, i % 20) != 0 for i in range(8000)) for v in range(10))
#F box2
assert all(0 < far(50+v) and all(brk(i//20 % 20+1) <= 0 or all(ix(sub(v, i), l) < NP() for l in range(ln(sub(v, i)))) and 0 <= diff(50+v, sub(v, i), i//400, i//20 % 20, i % 20) and top(sub(v, i), i//400, i//20 % 20, i % 20) != 0 for i in range(8000)) for v in range(2))

# ---- One-electron integrals. Basis: the first nb Gaussians of the second list.
def nb() -> Nat: ...
def NE() -> Nat: ...
def ex(c: Nat) -> Real: ...
def cl(i: Nat) -> Nat: ...
def bc(i: Nat, d: Nat) -> Real: ...
def ba(i: Nat) -> Real:
    return ex(cl(i))
def bq(i: Nat, j: Nat) -> Real:
    return nq(bc(i, 0)-bc(j, 0), bc(i, 1)-bc(j, 1), bc(i, 2)-bc(j, 2))
@table(nb(), nb())
def bk(i: Nat, j: Nat) -> Real:
    return exp(-(ba(i)*ba(j)/(ba(i)+ba(j)))*bq(i, j))
@table(nb(), nb(), 3)
def bP(i: Nat, j: Nat, d: Nat) -> Real:
    return (ba(i)*bc(i, d) + ba(j)*bc(j, d))/(ba(i)+ba(j))
@table(nb(), nb())
def SS(i: Nat, j: Nat) -> Real:
    return bk(i, j)*vol(ba(i)+ba(j))
#F bas
assert all(0 < ba(i) for i in range(nb()))
def pq(k: Nat, x: Real, y: Real, z: Real) -> Real:
    return nq(x-pc(k, 0), y-pc(k, 1), z-pc(k, 2))
# the product of two pool Gaussians is pk * Gaussian(pa+pa, pP)
def pP(k: Nat, l: Nat, d: Nat) -> Real:
    return pc(k, d) if pa(k) == 0 and pa(l) == 0 else (pa(k)*pc(k, d) + pa(l)*pc(l, d))/(pa(k)+pa(l))
def pk(k: Nat, l: Nat) -> Real:
    return 1 if pa(k) == 0 and pa(l) == 0 else exp(-(pa(k)*pa(l)/(pa(k)+pa(l)))*pq(l, pc(k, 0), pc(k, 1), pc(k, 2)))
def wt(k: Nat, l: Nat) -> Real:
    return 1 if l == k else 2
def NO() -> Nat: ...
@table(NO(), NO(), 3)
def oP(k: Nat, l: Nat, d: Nat) -> Real:
    return pP(k, l, d)
@table(NO(), NO())
def ok2(k: Nat, l: Nat) -> Real:
    return pk(k, l)
# potential list s is sparse sum 20+s, and is a run of the pool
@table(NE(), NE(), NO(), NO())
def tg(c: Nat, e: Nat, k: Nat, l: Nat) -> Real:
    return -((ex(c)+ex(e))*(pa(k)+pa(l))/(ex(c)+ex(e)+(pa(k)+pa(l))))
@table(NE(), NE(), NO(), NO())
def tv(c: Nat, e: Nat, k: Nat, l: Nat) -> Real:
    return ok2(k, l)*vol(ex(c)+ex(e)+(pa(k)+pa(l)))
def PR(w: Nat, m: Nat, k: Nat, i: Nat, j: Nat) -> Real:
    x = bP(i, j, 0)
    y = bP(i, j, 1)
    z = bP(i, j, 2)
    c = cl(i)
    e = cl(j)
    def f(l: Nat) -> Real:
        return tv(c, e, k, l)*exp(tg(c, e, k, l)*nq(x-oP(k, l, 0), y-oP(k, l, 1), z-oP(k, l, 2)))
    return sum(co(w, l)*f(ix(w, l)) for l in range(m))
def P1(k: Nat, i: Nat, j: Nat, l: Nat) -> Real:
    return tv(cl(i), cl(j), k, l)*exp(tg(cl(i), cl(j), k, l)*nq(bP(i, j, 0)-oP(k, l, 0), bP(i, j, 1)-oP(k, l, 1), bP(i, j, 2)-oP(k, l, 2)))
def PP(v: Nat, w: Nat, i: Nat, j: Nat) -> Real:
    return bk(i, j)*sum(co(v, k)*PR(w, ln(w), ix(v, k), i, j) for k in range(ln(v)))
def PS(v: Nat, i: Nat, j: Nat) -> Real:
    return bk(i, j)*sum(co(v, k)*(2*PR(v, k, ix(v, k), i, j) + co(v, k)*P1(ix(v, k), i, j, ix(v, k))) for k in range(ln(v)))
# -div(g_k grad b_i)/(g_k b_i) as a quadratic about (x,y,z)
def kB(k: Nat, i: Nat, d: Nat, x: Real) -> Real:
    return -4*ba(i)*((2*ba(i)+pa(k))*(x-bc(i, d)) + pa(k)*(x-pc(k, d)))
def k1(k: Nat, i: Nat, d: Nat, x: Real) -> Real:
    e = x-bc(i, d)
    return e*(ba(i)*e + pa(k)*(x-pc(k, d)))
def kA(k: Nat, i: Nat, x: Real, y: Real, z: Real) -> Real:
    return ba(i)*(6 - 4*(k1(k, i, 0, x) + k1(k, i, 1, y) + k1(k, i, 2, z)))
def kC(k: Nat, i: Nat) -> Real:
    return -4*ba(i)*(ba(i)+pa(k))
def Q1(k: Nat, p: Real, x: Real, y: Real, z: Real, A: Real, B0: Real, B1: Real, B2: Real, C: Real) -> Real:
    h = 1/(p+pa(k))
    m = pa(k)*h
    a = x-pc(k, 0)
    b = y-pc(k, 1)
    c = z-pc(k, 2)
    q = m*nq(a, b, c)
    t = pi0*h
    return exp(-p*q)*(t*sqrt(t))*(A + C*(m*q + 1.5*h) - m*(B0*a + B1*b + B2*c))
def KP1(k: Nat, w: Nat, i: Nat, j: Nat) -> Real:
    p = ba(i)+ba(j)
    def c(d: Nat) -> Real:
        return (p*bP(i, j, d) + pa(k)*pc(k, d))/(p+pa(k))
    x = c(0)
    y = c(1)
    z = c(2)
    A = kA(k, i, x, y, z) + kA(k, j, x, y, z)
    B0 = kB(k, i, 0, x) + kB(k, j, 0, x)
    B1 = kB(k, i, 1, y) + kB(k, j, 1, y)
    B2 = kB(k, i, 2, z) + kB(k, j, 2, z)
    C = kC(k, i) + kC(k, j)
    t = p+pa(k)
    return bk(i, j)*exp(-(p*pa(k)/t)*pq(k, bP(i, j, 0), bP(i, j, 1), bP(i, j, 2)))*sum(co(w, l)*Q1(ix(w, l), t, x, y, z, A, B0, B1, B2, C) for l in range(ln(w)))
def KP(v: Nat, w: Nat, i: Nat, j: Nat) -> Real:
    return sum(co(v, k)*KP1(ix(v, k), w, i, j) for k in range(ln(v)))
def KK1(k: Nat, l: Nat, i: Nat, j: Nat) -> Real:
    p = ba(i)+ba(j)
    o = pa(k)+pa(l)
    def c(d: Nat) -> Real:
        return (p*bP(i, j, d) + o*oP(k, l, d))/(p+o)
    x = c(0)
    y = c(1)
    z = c(2)
    A = kA(k, i, x, y, z)
    D = kA(l, j, x, y, z)
    C = kC(k, i)
    F = kC(l, j)
    return bk(i, j)*P1(k, i, j, l)*(A*D + (3*(A*F + C*D) + (kB(k, i, 0, x)*kB(l, j, 0, x) + kB(k, i, 1, y)*kB(l, j, 1, y) + kB(k, i, 2, z)*kB(l, j, 2, z)))/(2*(p+o)) + 15*C*F/(4*(p+o)**2))
def KS(v: Nat, w: Nat, i: Nat, j: Nat) -> Real:
    return sum(co(v, k)*co(w, l)*KK1(ix(v, k), ix(w, l), i, j) for k in range(ln(v)) for l in range(ln(w)))
@table(6, nb(), nb())
def H1(s: Nat, i: Nat, j: Nat) -> Real:
    return KP(30+s, 28, i, j)/2 + PP(28, 20+s, i, j) if j <= i else 0
@table(6, nb(), nb())
def H2(s: Nat, i: Nat, j: Nat) -> Real:
    return KS(30+s, 30+s, i, j) + KP(30+s, 20+s, i, j) + PS(20+s, i, j) if j <= i else 0
@table(5, nb(), nb())
def H3(s: Nat, i: Nat, j: Nat) -> Real:
    return H2(0, i, j) + H2(s+1, i, j) + (KS(30, 31+s, i, j) + KS(31+s, 30, i, j)) + (KP(30, 21+s, i, j) + KP(31+s, 20, i, j)) + 2*PP(21+s, 20, i, j) if j <= i else 0
def HH(s: Nat, i: Nat, j: Nat) -> Real:
    return H1(0, max(i, j), min(i, j)) + H1(s+1, max(i, j), min(i, j))
@table(5, nb()+nb(), nb()+nb())
def Gm(s: Nat, i: Nat, j: Nat) -> Real:
    n = nb()
    return (SS(i, j) if j < n else HH(s, i, j-n)) if i < n else (HH(s, j, i-n) if j < n else H3(s, max(i-n, j-n), min(i-n, j-n)))

# ---- The three core pairs
def ph0(A: Nat, i: Nat) -> Real: ...
def cix(A: Nat, p: Nat) -> Nat: ...
def gc(A: Nat, k: Nat, p: Nat) -> Real: ...
def kw(A: Nat, l: Nat) -> Real: ...
def kc(A: Nat, l: Nat) -> Real: ...
def kL(A: Nat) -> Nat: ...
def kb(A: Nat) -> Real: ...
def kd(A: Nat) -> Real: ...
def ke(A: Nat) -> Real: ...
@table(3)
def phn(A: Nat) -> Real:
    return sum(ph0(A, i)*sum(ph0(A, j)*SS(i, j) for j in range(nb())) for i in range(nb()))
@table(3, nb())
def ph(A: Nat, i: Nat) -> Real:
    return ph0(A, i)/sqrt(phn(A))
@table(3, 4, nb())
def gd(A: Nat, k: Nat, i: Nat) -> Real:
    return sum((gc(A, k, p) if cix(A, p) == i else 0) for p in range(24))
@table(3, 4)
def ca(A: Nat, k: Nat) -> Real:
    return sum(ph(A, i)*sum(gd(A, k, j)*SS(i, j) for j in range(nb())) for i in range(nb()))
@table(3, 4)
def cb(A: Nat, k: Nat) -> Real:
    return sum(gd(A, k, i)*sum(gd(A, k, j)*SS(i, j) for j in range(nb())) for i in range(nb())) - ca(A, k)**2
def kr(A: Nat, q: Real) -> Real:
    return sum(kw(A, l)*exp(-kc(A, l)*q) for l in range(kL(A)))
def I6(c: Real, p: Real, t: Real, q: Real) -> Real:
    m = t*c/(t+c)
    return vol(t+c)*(exp(-(p*m/(p+m))*q)*vol(p+m))
@table(3, 24, 24)
def gG(A: Nat, p: Nat, q: Nat) -> Real:
    return sum(gc(A, k, p)*gc(A, k, q) for k in range(4))
def J6(A: Nat, c: Real, b: Real) -> Real:
    @table(24, 24)
    def p(i: Nat, j: Nat) -> Real:
        return ba(cix(A, i)) + ba(cix(A, j))
    @table(24, 24, 3)
    def P(i: Nat, j: Nat, d: Nat) -> Real:
        return (p(i, j)*bP(cix(A, i), cix(A, j), d) + b*nuc(A, d))/(p(i, j)+b)
    @table(24, 24)
    def u(i: Nat, j: Nat) -> Real:
        return bk(cix(A, i), cix(A, j))*exp(-(p(i, j)*b/(p(i, j)+b))*nq(bP(cix(A, i), cix(A, j), 0)-nuc(A, 0), bP(cix(A, i), cix(A, j), 1)-nuc(A, 1), bP(cix(A, i), cix(A, j), 2)-nuc(A, 2)))
    return sum(gG(A, i, k)*gG(A, j, l)*u(i, j)*u(k, l)*I6(c, p(i, j)+b, p(k, l)+b, nq(P(i, j, 0)-P(k, l, 0), P(i, j, 1)-P(k, l, 1), P(i, j, 2)-P(k, l, 2))) for i in range(24) for j in range(24) for k in range(24) for l in range(24))
@table(3)
def kap(A: Nat) -> Real:
    return sum(kw(A, l)*J6(A, kc(A, l), 0) for l in range(kL(A))) + exp(-kb(A)*cR(A)**2)/kd(A)*J6(A, 0, -kb(A))
def cU(A: Nat) -> Real:
    return sum(2*ca(A, k)**2 for k in range(4)) - kap(A)
def cZ(A: Nat) -> Real:
    return sum(2*abs(ca(A, k))*sqrt(cb(A, k)) + cb(A, k)/ke(A)/2 for k in range(4))
def gam(A: Nat, i: Nat) -> Real:
    return sum(2*ca(A, k)*gd(A, k, i) for k in range(4)) + (cZ(A)-kap(A))*ph(A, i)
def cC(A: Nat) -> Real:
    return -cU(A) - 2*cZ(A) - sum(cb(A, k) for k in range(4))*ke(A)
def rk(i: Nat) -> Real:
    return i/20000
#F core
assert all(0 < phn(A) and 0 < ke(A) and 0 <= cU(A) and all(cix(A, p) < nb() and kb(A) < 2*ba(cix(A, p)) and all(0 < ba(cix(A, p)) + kc(A, l) for l in range(kL(A))) for p in range(24)) for A in range(3))
#F ker
assert all(0 < kd(A) and 0 <= kb(A) and 0 < cs(A) and 0 <= kr(A, 0) and all(kw(A, l)*kc(A, l) <= 0 for l in range(kL(A))) and 1 <= kr(A, rk(60000)**2)*kd(A) and all(1 <= kr(A, rk(i)**2)*(1/rk(i+1) - KK(cs(A)+cs(A), rk(i+1)**2) + kd(A)) for i in range(60000)) for A in range(3))
#F disj
assert all(0 <= cR(A) and all((cR(A)+cR(B))**2 < nq(nuc(A, 0)-nuc(B, 0), nuc(A, 1)-nuc(B, 1), nuc(A, 2)-nuc(B, 2)) for B in range(A)) for A in range(3))

# ---- Coarse operator bound, in the Coulomb metric
def m0() -> Nat: ...
def F0(a: Nat, i: Nat) -> Real: ...
def Y0(l: Nat, a: Nat) -> Real: ...
def xa(i: Nat) -> Real:
    return va(17, i) if i < ln(17) else ba(i-ln(17))
def xc(i: Nat, d: Nat) -> Real:
    return pc(ix(17, i), d) if i < ln(17) else bc(i-ln(17), d)
nx = ln(17)+nb()
def pw(l: Nat) -> Real:
    return co(17, l)/vol(va(17, l))
@table(nx, nx)
def XK(i: Nat, j: Nat) -> Real:
    return vol(xa(i))*vol(xa(j))*KK(1/xa(i)+1/xa(j), nq(xc(i, 0)-xc(j, 0), xc(i, 1)-xc(j, 1), xc(i, 2)-xc(j, 2)))
@table(ln(17), nx)
def XC(l: Nat, i: Nat) -> Real:
    return (pw(l) if i == l else 0) if i < ln(17) else -sum(Y0(l, a)*F0(a, i-ln(17)) for a in range(m0()))
@table(ln(17), nx)
def XD(l: Nat, i: Nat) -> Real:
    return sum(XC(l, ln(17)+j)*XK(i, ln(17)+j) for j in range(nb())) + pw(l)*XK(i, l)
@table(ln(17), ln(17))
def XE(k: Nat, l: Nat) -> Real:
    return sum(XC(k, ln(17)+i)*XD(l, ln(17)+i) for i in range(nb())) + pw(k)*XD(l, k)
#F coarse
assert psd(ln(17), lambda k, l: (pw(k) if k == l else 0) - sum(Y0(k, a)*Y0(l, a) for a in range(m0())) - XE(k, l)/(4*pi0*par(1)))

# ---- Sharp operator bound at five positions
def mm() -> Nat: ...
def F1(s: Nat, a: Nat, i: Nat) -> Real: ...
def X1(s: Nat, a: Nat, i: Nat) -> Real: ...
def Y1(s: Nat, a: Nat, b: Nat) -> Real: ...
def W1(s: Nat, b: Nat, a: Nat) -> Real: ...
def de(s: Nat) -> Real: ...
def nW() -> Nat: ...
n2 = nb()+nb()
@table(5, mm(), n2)
def Fc(s: Nat, a: Nat, i: Nat) -> Real:
    return ((F0(a, i) if a < m0() else (ph(a-m0(), i) if a < m0()+3 else gam(a-(m0()+3), i))) if i < nb() else 0) if a < m0()+6 else F1(s, a-(m0()+6), i)
@table(5, mm(), n2)
def Rc(s: Nat, a: Nat, i: Nat) -> Real:
    return (0 if i < nb() else X1(s, a, i-nb())) - sum(Y1(s, a, b)*Fc(s, b, i) for b in range(mm()))
@table(5, mm(), n2)
def RG(s: Nat, a: Nat, i: Nat) -> Real:
    return sum(Rc(s, a, j)*Gm(s, i, j) for j in range(n2))
@table(5, mm(), nb())
def XH(s: Nat, a: Nat, i: Nat) -> Real:
    return sum(X1(s, a, j)*HH(s, i, j) for j in range(nb()))
@table(m0(), nb())
def FS(a: Nat, i: Nat) -> Real:
    return sum(F0(a, j)*SS(i, j) for j in range(nb()))
@table(5, mm(), m0())
def Zm(s: Nat, a: Nat, b: Nat) -> Real:
    return (1 if a == b else 0) - sum(X1(s, a, i)*FS(b, i) for i in range(nb()))
@table(5, nW(), n2)
def Wc(s: Nat, b: Nat, i: Nat) -> Real:
    return sum(W1(s, b, a)*Fc(s, a, i) for a in range(mm()))
@table(5, nW())
def Wn(s: Nat, b: Nat) -> Real:
    return sum(Wc(s, b, i)*sum(Wc(s, b, j)*Gm(s, i, j) for j in range(n2)) for i in range(n2))
def dl(a: Nat, b: Nat) -> Real:
    return 1 if a == b else 0
def MM(s: Nat, a: Nat, b: Nat) -> Real:
    return 2*Y1(s, a, b) - sum(X1(s, a, i)*XH(s, b, i) for i in range(nb())) - sum(Zm(s, a, k)*Zm(s, b, k) for k in range(m0())) - sum(Rc(s, a, i)*RG(s, b, i) for i in range(n2))/de(s) + sum(W1(s, k, a)*W1(s, k, b) for k in range(nW())) + sum(dl(a, m0()+A)*dl(b, m0()+3+A) for A in range(3))
#F sharp
assert m0()+6 <= mm() and all(0 < de(s) and psd(mm(), lambda a, b: MM(s, a, b)) for s in range(5))
Dsig = sum(co(15, k)*co(15, l)*KK(1/va(15, k)+1/va(15, l), pq(ix(15, l), pc(ix(15, k), 0), pc(ix(15, k), 1), pc(ix(15, k), 2))) for k in range(ln(15)) for l in range(ln(15)))
E0 = sum(cC(A) for A in range(3)) - 144*sum(kd(A) for A in range(3)) - Dsig/2 - 24*(par(0) + sum(lc0(A) for A in range(7)))
def EL(s: Nat) -> Real:
    return E0 - 24*de(s) - 2*sum(Wn(s, b) for b in range(nW()))
def rlog(A: Nat, t: Real) -> Real:
    return log(t-nuc(A, 2) + sqrt((t-nuc(A, 2))**2 + nuc(A, 0)**2))
rep0 = sum(ZZ(A)*ZZ(B)/sqrt(nq(nuc(B, 0)-nuc(A, 0), nuc(B, 1)-nuc(A, 1), nuc(B, 2)-nuc(A, 2))) for A in range(6) for B in range(A))
rep = rep0 + sum(ZZ(A)*(rlog(A, 2.4)-rlog(A, 1.6)) for A in range(6))/0.8
#F LB
assert -169.601587 <= show((EL(0) + 2*EL(1) + 2*EL(2) + 2*EL(3) + EL(4))/8 + rep)

# ---- Upper bound: one Slater determinant
def nu() -> Nat: ...
def ua(i: Nat) -> Real: ...
def uc(i: Nat, d: Nat) -> Real: ...
def uC(p: Nat, i: Nat) -> Real: ...
def uq(i: Nat, j: Nat) -> Real:
    return nq(uc(i, 0)-uc(j, 0), uc(i, 1)-uc(j, 1), uc(i, 2)-uc(j, 2))
def um(i: Nat, j: Nat) -> Real:
    return ua(i)*ua(j)/(ua(i)+ua(j))
@table(nu(), nu())
def us(i: Nat, j: Nat) -> Real:
    return 1/(ua(i)+ua(j))
@table(nu(), nu())
def uS(i: Nat, j: Nat) -> Real:
    return exp(-um(i, j)*uq(i, j))*vol(ua(i)+ua(j))
@table(nu(), nu(), 3)
def uP(i: Nat, j: Nat, d: Nat) -> Real:
    return (ua(i)*uc(i, d) + ua(j)*uc(j, d))/(ua(i)+ua(j))
@table(12, nu())
def uT(p: Nat, i: Nat) -> Real:
    return sum(uC(p, j)*uS(i, j) for j in range(nu()))
# Gram-Schmidt
@table(12, nu())
def uO(p: Nat, i: Nat) -> Real:
    return uC(p, i) - sum(sum(uO(r, j)*uT(p, j) for j in range(nu()))/sum(uO(r, j)*uT(r, j) for j in range(nu()))*uO(r, i) for r in range(p))
@table(12)
def uN(p: Nat) -> Real:
    return sum(uO(p, j)*uT(p, j) for j in range(nu()))
def uF(p: Nat, i: Nat) -> Real:
    return uO(p, i)/sqrt(uN(p))
@table(nu(), nu())
def uD(i: Nat, j: Nat) -> Real:
    return sum(uF(p, i)*uF(p, j) for p in range(12))
def eri(a: Nat, b: Nat, c: Nat, d: Nat) -> Real:
    return uS(a, b)*uS(c, d)*KK(us(a, b)+us(c, d), nq(uP(a, b, 0)-uP(c, d, 0), uP(a, b, 1)-uP(c, d, 1), uP(a, b, 2)-uP(c, d, 2)))
def uW(a: Nat, b: Nat, c: Nat, d: Nat) -> Real:
    return (4*uD(a, b)*uD(c, d) - uD(a, c)*uD(b, d) - uD(a, d)*uD(b, c))*eri(a, b, c, d)
E2 = sum(wt(a, c)*sum(wt(a, b)*sum(wt(c, d)*uW(a, b, c, d) for d in range(c+1)) for b in range(a+1)) for a in range(nu()) for c in range(a+1))/2
def uh(i: Nat, j: Nat) -> Real:
    return uS(i, j)*(um(i, j)*(3-2*um(i, j)*uq(i, j)) - sum(ZZ(A)*KK(us(i, j), nq(uP(i, j, 0)-nuc(A, 0), uP(i, j, 1)-nuc(A, 1), uP(i, j, 2)-nuc(A, 2))) for A in range(6)))
def ug(i: Nat, j: Nat, l: Nat) -> Real:
    return (ua(i)+ua(j))*va(14, l)/(ua(i)+ua(j)+va(14, l))
def uk(i: Nat, j: Nat, l: Nat) -> Real:
    return co(14, l)*exp(-um(i, j)*uq(i, j))*vol(ua(i)+ua(j)+va(14, l))*exp(-ug(i, j, l)*(uP(i, j, 0)**2 + uP(i, j, 1)**2))
E1 = 2*sum(uD(i, j)*uh(i, j) for i in range(nu()) for j in range(nu())) + E2 + 24*lc0(7)
E3 = sum(uD(i, j)*sum(uk(i, j, l)*(I0(2.4-uP(i, j, 2), ug(i, j, l)) - I0(1.6-uP(i, j, 2), ug(i, j, l))) for l in range(ln(14))) for i in range(nu()) for j in range(nu()))
#F ub
assert all(0 < ua(i) for i in range(nu())) and all(0 < uN(p) for p in range(12))
#F UB
assert show(E1 - 2*E3/0.8 + rep) < -156.281445
```

The certificate's arrays, by value or by size: NP = 1009; pa: 1009; pn: 1009 × 3; ln: 16052; ix: 16052 × 864; co: 16052 × 864; par = [0.07400000000000001, 0.21540981562009914]; lc0: 8; lr0: 8; lh = [1.6e-05, 1.6e-05, 1.6e-05, 7e-05, 7e-05, 7e-05, 7e-05, 0.0001]; lN = [925607, 935672, 956023, 158290, 158068, 158890, 95979, 138156]; sQ: 16 × 5; cs = [0.17301038062283738, 0.09053870529651424, 0.06858710562414265]; cR = [1.45, 1.12, 1.5]; brk: 21; nb = 468; NE = 21; ex: 21; cl: 468; bc: 468 × 3; NO = 170; ph0: 3 × 468; cix: 3 × 24; gc: 3 × 4 × 24; kw: 3 × 5; kc: 3 × 5; kL = [5, 4, 5]; kb = [14.147156249999998, 31.831101562499995, 31.831101562499995]; kd = [3e-06, 3e-06, 3e-06]; ke = [0.0916644267934092, 0.07202768710022307, 0.0622241241387389]; m0 = 68; F0: 68 × 468; Y0: 723 × 68; mm = 86; F1: 5 × 12 × 936; X1: 5 × 86 × 468; Y1: 5 × 86 × 86; W1: 5 × 13 × 86; de = [0.25236096671690433, 0.21813432832442392, 0.18867758796712344, 0.1780936886586521, 0.15228677873032137]; nW = 13; nu = 143; ua: 143; uc: 143 × 3; uC: 12 × 143; mi: 52 × 864.

The calls to `show` printed:

```text
[-169.6015867560980520681115 +/- 3.34e-20]
[-156.2814452328662491772366 +/- 1.77e-11]
```

## Proof

Comments that start with `-->` or `/->` are Lean's own output: what is new in the first goal and its hypotheses before the next tactic, apart from very long entries. In them, … is a subterm that hasn't changed since that goal or hypothesis was last shown.

```lean
-- Left out here: 22 repetitive declarations (pool, one, cpos, …, ub).
theorem Facts.UB (F : Facts) : ((((Numerics.«E1» - (((2 : ℝ) * Numerics.«E3») / (0.8 : ℝ))) + Numerics.«rep»)) < (-(156.281445 : ℝ))) := by
  unfold Facts at F; exact F.2.2.2.2.2.2.2.2.2.2.2.2.2.2.2.2.2.2.2.2.2.2.1
section
open MeasureTheory Finset Filter Topology
open Real (exp exp_pos exp_add exp_le_exp pi_pos)
open scoped Real
noncomputable section
section
variable {α ι : Type*} [MeasureSpace α] {f h : α → ℝ} {a b : ℝ}
structure Bd (f : α → ℝ) : Prop where
  m : Measurable f
  b : ∃ C, ∀ x, |f x| ≤ C
structure BI (f : α → ℝ) : Prop where
  b : Bd f
  i : Integrable f
structure HI (f : α → ℝ) (a : ℝ) : Prop where
  i : Integrable f
  e : ∫ x, f x = a
lemma Bd.c (a : ℝ) : Bd fun _ : α => a := ⟨measurable_const, |a|, fun _ => le_rfl⟩
lemma Bd.add (p : Bd f) (q : Bd h) : Bd fun x => f x + h x := by
  obtain ⟨A, hA⟩ := p.b; obtain ⟨B, hB⟩ := q.b
  exact ⟨p.m.add q.m, A+B, fun x => (abs_add_le _ _).trans (add_le_add (hA x) (hB x))⟩
lemma Bd.mul (p : Bd f) (q : Bd h) : Bd fun x => f x * h x := by
  obtain ⟨A, hA⟩ := p.b; obtain ⟨B, hB⟩ := q.b
  exact ⟨p.m.mul q.m, A*B, fun x => by rw [abs_mul]; exact mul_le_mul (hA x) (hB x) (abs_nonneg _) ((abs_nonneg _).trans (hA x))⟩
lemma Bd.cg (p : Bd f) (e : ∀ x, h x = f x) : Bd h := by rwa [funext e]
lemma BI.cg (p : BI f) (e : ∀ x, h x = f x) : BI h := by rwa [funext e]
lemma Bd.k (p : Bd f) (a : ℝ) : Bd fun x => a * f x := (Bd.c a).mul p
lemma Bd.comp {β : Type*} [MeasureSpace β] {t : β → α} (p : Bd f) (q : Measurable t) : Bd fun x => f (t x) :=
  ⟨p.m.comp q, p.b.imp fun _ h _ => h _⟩
lemma Bd.sum {s : Finset ι} {f : ι → α → ℝ} (p : ∀ i ∈ s, Bd (f i)) : Bd fun x => ∑ i ∈ s, f i x :=
  (Finset.sum_induction f Bd (fun _ _ => Bd.add) (Bd.c 0) p).cg (by simp)
lemma Bd.prod {s : Finset ι} {f : ι → α → ℝ} (p : ∀ i ∈ s, Bd (f i)) : Bd fun x => ∏ i ∈ s, f i x :=
  (Finset.prod_induction f Bd (fun _ _ => Bd.mul) (Bd.c 1) p).cg (by simp)
lemma Bd.int (p : Bd f) (q : Integrable h) : Integrable fun x => f x * h x := by
  obtain ⟨A, hA⟩ := p.b
  exact q.bdd_mul p.m.aestronglyMeasurable (ae_of_all _ hA)
lemma Bd.bi (p : Bd f) (q : BI h) : BI fun x => f x * h x := ⟨p.mul q.b, p.int q.i⟩
lemma BI.mul (p : BI f) (q : BI h) : BI fun x => f x * h x := p.b.bi q
lemma BI.sq (p : BI f) : BI fun x => f x ^ 2 := (p.mul p).cg fun _ => pow_two _
lemma BI.k (p : BI f) (a : ℝ) : BI fun x => a * f x := (Bd.c a).bi p
lemma BI.add (p : BI f) (q : BI h) : BI fun x => f x + h x := ⟨p.b.add q.b, p.i.add q.i⟩
lemma BI.z : BI fun _ : α => 0 := ⟨Bd.c 0, by simp⟩
lemma BI.sum {s : Finset ι} {f : ι → α → ℝ} (p : ∀ i ∈ s, BI (f i)) : BI fun x => ∑ i ∈ s, f i x :=
  (Finset.sum_induction f BI (fun _ _ => BI.add) BI.z p).cg (by simp)
lemma BI.le (p : BI f) (m : Measurable h) (e : ∀ x, |h x| ≤ f x) : BI h :=
  ⟨⟨m, p.b.b.imp fun _ h x => (e x).trans ((le_abs_self _).trans (h x))⟩, p.i.mono' m.aestronglyMeasurable (ae_of_all _ e)⟩
lemma hI (p : Integrable f) : HI f (∫ x, f x) := ⟨p, rfl⟩

lemma HI.cg (p : HI f a) (e : ∀ x, h x = f x) (e' : b = a) : HI h b := by rwa [funext e, e']
lemma HI.add (p : HI f a) (q : HI h b) : HI (fun x => f x + h x) (a+b) := ⟨p.i.add q.i, by rw [integral_add p.i q.i, p.e, q.e]⟩
lemma HI.sub (p : HI f a) (q : HI h b) : HI (fun x => f x - h x) (a-b) := ⟨p.i.sub q.i, by rw [integral_sub p.i q.i, p.e, q.e]⟩
lemma HI.k (p : HI f a) (b : ℝ) : HI (fun x => b * f x) (b*a) := ⟨p.i.const_mul b, by rw [integral_const_mul, p.e]⟩
lemma HI.sum (s : Finset ι) {f : ι → α → ℝ} {a : ι → ℝ} (p : ∀ i ∈ s, HI (f i) (a i)) : HI (fun x => ∑ i ∈ s, f i x) (∑ i ∈ s, a i) :=
  ⟨integrable_finset_sum _ fun i h => (p i h).i, by rw [integral_finset_sum _ fun i h => (p i h).i]; exact sum_congr rfl fun i h => (p i h).e⟩
lemma HI.su [Fintype ι] {f : ι → α → ℝ} {a : ι → ℝ} (p : ∀ i, HI (f i) (a i)) : HI (fun x => ∑ i, f i x) (∑ i, a i) := HI.sum _ fun i _ => p i
lemma HI.sr {n : ℕ} {f : ℕ → α → ℝ} {a : ℕ → ℝ} (p : ∀ i < n, HI (f i) (a i)) : HI (fun x => ∑ i ∈ range n, f i x) (∑ i ∈ range n, a i) := HI.sum _ fun i h => p i (mem_range.1 h)
lemma HI.ale (p : HI f a) (q : HI h b) (e : ∀ᵐ x, f x ≤ h x) : a ≤ b := p.e ▸ q.e ▸ integral_mono_ae p.i q.i e
lemma HI.le (p : HI f a) (q : HI h b) (e : ∀ x, f x ≤ h x) : a ≤ b := p.ale q (ae_of_all _ e)
lemma HI.eq (p : HI f a) (q : HI h b) (e : ∀ x, f x = h x) : a = b := p.e.symm.trans (q.cg e rfl).e
lemma HI.pos (p : HI f a) (e : ∀ x, 0 ≤ f x) : 0 ≤ a := p.e ▸ integral_nonneg e
lemma HI.pi [SigmaFinite (volume : Measure α)] [Fintype ι] {f : ι → α → ℝ} {a : ι → ℝ} (p : ∀ i, HI (f i) (a i)) : HI (fun x : ι → α => ∏ i, f i (x i)) (∏ i, a i) :=
  ⟨Integrable.fintype_prod fun i => (p i).i, by rw [integral_fintype_prod_volume_eq_prod]; /-> ⊢ ∏ i, ∫ (x : α), f i x = ∏ i, a i -/ simp only [(p _).e]⟩
lemma HI.mp {β : Type*} [MeasureSpace β] {t : β → α} (p : HI f a) (q : MeasurePreserving t) : HI (fun x => f (t x)) a :=
  ⟨q.integrable_comp_of_integrable p.i, by rw [← integral_map q.aemeasurable (by rw [q.map_eq]; exact p.i.1), q.map_eq, p.e]⟩
lemma HI.fub {β : Type*} [MeasureSpace β] [SigmaFinite (volume : Measure α)] [SigmaFinite (volume : Measure β)] {F : α × β → ℝ} (m : Measurable F) (n : ∀ z, 0 ≤ F z) (p : ∀ x, HI (fun y => F (x,y)) (f x)) (q : HI f a) : HI F a := by
  have : Integrable F (volume.prod volume) := (integrable_prod_iff m.aestronglyMeasurable).2 ⟨ae_of_all _ fun x => (p x).i, by simpa only [Real.norm_of_nonneg (n _), (p _).e] using q.i⟩
  exact ⟨this, (integral_prod _ this).trans (by simp only [(p _).e, q.e])⟩
lemma BI.cs [TopologicalSpace α] [OpensMeasurableSpace α] [IsFiniteMeasureOnCompacts (volume : Measure α)] (c : Continuous f) (s : HasCompactSupport f) : BI f :=
  ⟨⟨c.measurable, s.exists_bound_of_continuous c⟩, c.integrable_of_hasCompactSupport s⟩
end
lemma BI.h {α : Type*} [MeasureSpace α] {f : α → ℝ} (p : BI f) : HI f (∫ x, f x) := hI p.i
lemma hdc {f : ℝ → ℝ} {a b x : ℝ} (h : HasDerivAt f a x) (e : b = a) : HasDerivAt f b x := e ▸ h
open Lean Elab Tactic in
elab "issum" : tactic => do
  let t := (← instantiateMVars (← getMainTarget)).consumeMData
  unless t.getAppFn.isConstOf ``Eq && t.appArg!.headBeta.isAppOf ``Finset.sum do throwError "no"
macro "scg" : tactic => `(tactic| (repeat' (issum; refine Finset.sum_congr rfl fun _ _ => ?_)))
lemma src {n : ℕ} {f h : ℕ → ℝ} (e : ∀ i < n, f i = h i) : ∑ i ∈ range n, f i = ∑ i ∈ range n, h i := sum_congr rfl fun i h => e i (mem_range.1 h)
lemma srl {n : ℕ} {f h : ℕ → ℝ} (e : ∀ i < n, f i ≤ h i) : ∑ i ∈ range n, f i ≤ ∑ i ∈ range n, h i := sum_le_sum fun i h => e i (mem_range.1 h)

def qd (x R : Space) : ℝ := (x 0-R 0)^2+(x 1-R 1)^2+(x 2-R 2)^2
def ga (a : ℝ) (R x : Space) : ℝ := exp (-a * qd x R)
def gn (a : ℝ) : ℝ := π/a*√(π/a)
def cen (a b : ℝ) (R S : Space) : Space := WithLp.toLp 2 fun d => (a*R d+b*S d)/(a+b)
lemma qd0 (x R) : 0 ≤ qd x R := by unfold qd; positivity
lemma qdc (x R) : qd x R = qd R x := by unfold qd; ring
lemma qdn (x R) : qd x R = ‖x-R‖^2 := by simp [qd, EuclideanSpace.norm_sq_eq, Fin.sum_univ_three]
lemma qdd (x R : Space) (d) : (x d-R d)^2 ≤ qd x R := by
  rw [qd, ← Fin.sum_univ_three fun d => (x d-R d)^2]; exact single_le_sum (f := fun d => (x d-R d)^2) (fun _ _ => sq_nonneg _) (mem_univ d)
lemma ga0 (a R x) : 0 < ga a R x := exp_pos _
lemma ga1 {a} (h : 0 ≤ a) (R x) : ga a R x ≤ 1 := Real.exp_le_one_iff.2 (by nlinarith [qd0 x R])
lemma gn0 {a} (h : 0 < a) : 0 < gn a := by unfold gn; positivity
lemma gac (a R) : Continuous (ga a R) := by unfold ga qd; fun_prop
lemma gaB {a} (h : 0 ≤ a) (R) : Bd (ga a R) := ⟨(gac a R).measurable, 1, fun x => by rw [abs_of_pos (ga0 ..)]; /-> ⊢ ga a R x ≤ 1 -/ exact ga1 h ..⟩
lemma gam {a b} (h : a+b ≠ 0) (R S x) : ga a R x * ga b S x = exp (-(a*b/(a+b))*qd R S) * ga (a+b) (cen a b R S) x := by
  simp only [ga, ← exp_add, qd, cen]; congr 1; field_simp; ring
lemma mo1 {a : ℝ} (h : 0 < a) (n : ℕ) : Integrable fun x : ℝ => x^n*exp (-a*x^2) := …  -- left out, as it's much like another proof
lemma mo2 {a : ℝ} (h : 0 < a) (A B C D E F : ℝ) : HI (fun x : ℝ => (A+B*x+C*x^2)*(D+E*x+F*x^2)*exp (-a*x^2)) ((A*D+(A*F+B*E+C*D)/(2*a)+3*C*F/(4*a^2))*√(π/a)) := by
  have m n := hI (mo1 h n)
  --> m : ∀ (n : ℕ), HI (fun x => x ^ n * rexp (-a * x ^ 2)) (∫ (x : ℝ), x ^ n * rexp (-a * x ^ 2))
  have z (n : ℕ) : HI (fun x : ℝ => n*(x^(n-1)*exp (-a*x^2))-2*a*(x^(n+1)*exp (-a*x^2))) 0 := by
    have i := (((m (n-1)).k n).sub ((m (n+1)).k (2*a))).i
    --> i : Integrable (fun x => ↑n * (x ^ (n - 1) * rexp (-a * x ^ 2)) - 2 * a * (x ^ (n + 1) * rexp (-a * x ^ 2))) volume
    exact ⟨i, integral_eq_zero_of_hasDerivAt_of_integrable (fun x => hdc ((hasDerivAt_pow n x).mul ((hasDerivAt_pow 2 x).const_mul (-a)).exp) (by simp; ring)) i (m n).i⟩
  refine ((((((HI.mk (integrable_exp_neg_mul_sq h) (integral_gaussian a)).k (A*D+(A*F+B*E+C*D)/(2*a)+3*C*F/(4*a^2))).sub ((z 3).k (C*F/2/a))).sub ((z 2).k ((B*F+C*E)/2/a))).sub ((z 1).k ((A*F+B*E+C*D)/(2*a)+3*C*F/(4*a^2)))).sub ((z 0).k ((A*E+B*D)/2/a+(B*F+C*E)/2/a^2))).cg (fun x => ?_) (by ring)
  --> x : ℝ  ⊢ (long)
  norm_num; field_simp; /-> ⊢ (A + B * x + x ^ 2 * C) * (D + x * E + x ^ 2 * F) * a ^ 2 * 2 * 4 = a * (A * D * a * 2 + (A * F + B * E + C * D)) * 4 + C * F * 2 * 3 - x ^ 2 * C * F * a * 4 * (3 - x ^ 2 * a * 2) - x * a * 2 * 4 * (B * F + C * E) * (1 - x ^ 2 * a) - (a * (A * F + B * E + C * D) * 4 + C * F * 2 * 3) * (1 - x ^ 2 * a * 2) + x * a * 2 * 4 * (a * (A * E + B * D) + (B * F + C * E)) -/ ring
lemma HI.sp {f : Fin 3 → ℝ → ℝ} {a : Fin 3 → ℝ} (p : ∀ i, HI (f i) (a i)) (R : Space) : HI (fun x : Space => ∏ i, f i (x i-R i)) (∏ i, a i) :=
  ((HI.pi p).mp (PiLp.volume_preserving_ofLp (Fin 3))).mp (measurePreserving_sub_right volume R)
lemma gap (a R x) : ga a R x = exp (-a*(x 0-R 0)^2)*exp (-a*(x 1-R 1)^2)*exp (-a*(x 2-R 2)^2) := by
  simp only [ga, qd, mul_add, exp_add]
def pl (P : Space) (A : ℝ) (B : Fin 3 → ℝ) (C : ℝ) (x : Space) := A+∑ d, B d*(x d-P d)+C*qd x P
lemma mo3 {a : ℝ} (h : 0 < a) (P A B C D E F) : HI (fun x => pl P A B C x*pl P D E F x*ga a P x) (gn a*(A*D+(3*(A*F+C*D)+∑ d, B d*E d)/(2*a)+15*C*F/(4*a^2))) := by
  refine (HI.su fun d : Fin 3 => HI.su fun e : Fin 3 => HI.sp (fun k => mo2 h (if k=d then A/3 else 1) (if k=d then B k else 0) (if k=d then C else 0) (if k=e then D/3 else 1) (if k=e then E k else 0) (if k=e then F else 0)) P).cg (fun x => ?_) ?_
  --> x : Space
  --> ⊢ … = ∑ i, ∑ i_1, ∏ i_2, ((if i_2 = i then A / 3 else 1) + (if i_2 = i then B i_2 else 0) * (x.ofLp i_2 - P.ofLp i_2) + (if i_2 = i then C else 0) * (x.ofLp i_2 - P.ofLp i_2) ^ 2) * ((if i_2 = i_1 then D / 3 else 1) + (if i_2 = i_1 then E i_2 else 0) * (x.ofLp i_2 - P.ofLp i_2) + (if i_2 = i_1 then F else 0) * (x.ofLp i_2 - P.ofLp i_2) ^ 2) * rexp (-a * (x.ofLp i_2 - P.ofLp i_2) ^ 2)
  · simp [Fin.sum_univ_three, Fin.prod_univ_three, pl, gap, qd]; ring
  --> ⊢ gn a * … = ∑ i, ∑ i_1, ∏ i_2, (((if i_2 = i then A / 3 else 1) * if i_2 = i_1 then D / 3 else 1) + ((((if i_2 = i then A / 3 else 1) * if i_2 = i_1 then F else 0) + (if i_2 = i then B i_2 else 0) * if i_2 = i_1 then E i_2 else 0) + (if i_2 = i then C else 0) * if i_2 = i_1 then D / 3 else 1) / (2 * a) + ((3 * if i_2 = i then C else 0) * if i_2 = i_1 then F else 0) / (4 * a ^ 2)) * √(π / a)
  · rw [show gn a = √(π/a)^2*√(π/a) by rw [Real.sq_sqrt (by positivity)]; /-> ⊢ gn a = π / a * √(π / a) -/ rfl]
    --> ⊢ √(π / a) ^ 2 * √(π / a) * … = …
    generalize √(π/a) = s
    --> s : ℝ  ⊢ s ^ 2 * s * … = ∑ i, ∑ i_1, ∏ i_2, … * s
    simp [Fin.sum_univ_three, Fin.prod_univ_three]; ring
lemma gaH {a} (h : 0 < a) (R) : HI (ga a R) (gn a) := (mo3 h R 1 0 0 1 0 0).cg (by simp [pl]) (by simp)
lemma gaI {a} (h : 0 < a) (R) : BI (ga a R) := ⟨gaB h.le R, (gaH h R).i⟩
lemma ggH {a b} (h : 0 < a+b) (R S) : HI (fun x => ga a R x*ga b S x) (exp (-(a*b/(a+b))*qd R S)*gn (a+b)) := ((gaH h _).k _).cg (gam h.ne' R S) rfl
lemma gah (a R x) : ga a R x = ga (a/2) R x*ga (a/2) R x := by simp only [ga, ← exp_add]; congr 1; ring
lemma gaL {a} (h : 0 < a) (R : Space) (d) : BI fun x : Space => (x d-R d)*ga a R x := by
  refine ((gaI (half_pos h) R).k (1+2/a)).le (by unfold ga qd; fun_prop) fun x => ?_
  --> x : Space  ⊢ |(x.ofLp d - R.ofLp d) * ga a R x| ≤ (1 + 2 / a) * ga (a / 2) R x
  rw [abs_mul, abs_of_pos (ga0 ..), gah a, ← mul_assoc]
  --> ⊢ |x.ofLp d - R.ofLp d| * ga (a / 2) R x * ga (a / 2) R x ≤ (1 + 2 / a) * ga (a / 2) R x
  refine mul_le_mul_of_nonneg_right ?_ (ga0 ..).le
  --> ⊢ |x.ofLp d - R.ofLp d| * ga (a / 2) R x ≤ 1 + 2 / a
  have := qd0 x R
  --> this : 0 ≤ qd x R
  rw [ga, neg_mul, Real.exp_neg, mul_inv_le_iff₀ (exp_pos _)]
  --> ⊢ |x.ofLp d - R.ofLp d| ≤ (1 + 2 / a) * rexp (a / 2 * qd x R)
  calc _ ≤ qd x R+1+(a/2*qd x R+2/a) := le_add_of_le_of_nonneg (by nlinarith [qdd x R d, sq_abs (x d-R d)]) (by positivity)
    _ = (1+2/a)*(a/2*qd x R+1) := by field_simp; /-> ⊢ (qd x R + 1) * a * 2 + (qd x R * a ^ 2 + 2 ^ 2) = (a + 2) * (qd x R * a + 2) -/ ring
    _ ≤ _ := by gcongr; /-> ⊢ a / 2 * qd x R + 1 ≤ rexp (a / 2 * qd x R) -/ exact Real.add_one_le_exp _
def dg (a : ℝ) (R : Space) (d : Fin 3) (x : Space) := -2*a*((x d-R d)*ga a R x)
lemma dgB {a} (h : 0 ≤ a) (R d) : Bd (dg a R d) := by
  rcases h.eq_or_lt with rfl | h
  --> h : 0 ≤ 0  ⊢ Bd (dg 0 R d)
  · exact (Bd.c 0).cg (by simp [dg])
  --> h : 0 < a
  · exact ((gaL h R d).k _).b
lemma gaQ {a} (h : 0 < a) (R : Space) (d) : BI fun x : Space => (x d-R d)^2*ga a R x :=
  (gaL (half_pos h) R d).sq.cg fun x => by rw [gah a]; /-> ⊢ (x.ofLp d - R.ofLp d) ^ 2 * (ga (a / 2) R x * ga (a / 2) R x) = ((x.ofLp d - R.ofLp d) * ga (a / 2) R x) ^ 2 -/ ring

def ev (d : Fin 3) : Space := EuclideanSpace.single d 1
def LD (d : Fin 3) (f f' : Space → ℝ) := ∀ x, HasDerivAt (fun t : ℝ => f (x+t•ev d)) (f' x) 0
section
variable {d : Fin 3} {f f' h h' : Space → ℝ}
lemma LD.cg (p : LD d f f') (e : ∀ x, h' x = f' x) : LD d f h' := by rwa [funext e]
lemma LD.c (a : ℝ) : LD d (fun _ => a) fun _ => 0 := fun _ => hasDerivAt_const _ _
lemma LD.add (p : LD d f f') (q : LD d h h') : LD d (fun x => f x+h x) fun x => f' x+h' x := fun x => (p x).add (q x)
lemma LD.mul (p : LD d f f') (q : LD d h h') : LD d (fun x => f x*h x) fun x => f' x*h x+f x*h' x := fun x => hdc ((p x).mul (q x)) (by simp)
lemma LD.k (p : LD d f f') (a : ℝ) : LD d (fun x => a*f x) fun x => a*f' x := fun x => (p x).const_mul a
lemma LD.comp (p : LD d f f') {F : ℝ → ℝ} (q : ∀ x, HasDerivAt F (h x) (f x)) : LD d (fun x => F (f x)) fun x => h x*f' x := fun x => (q x).comp_of_eq 0 (p x) (by simp)
lemma LD.x' (d e : Fin 3) (c : ℝ) : LD d (fun x => x e-c) fun _ => ev d e := fun x => hdc ((((hasDerivAt_id' (0:ℝ)).mul_const (ev d e)).const_add (x e)).sub_const c) (by simp)
lemma LD.x (d : Fin 3) (c : ℝ) : LD d (fun x => x d-c) fun _ => 1 := (LD.x' d d c).cg (by simp [ev])
lemma LD.q (d R) : LD d (fun x => qd x R) fun x => 2*(x d-R d) := by
  have p e := (LD.x' d e (R e)).comp fun x => hasDerivAt_pow 2 _
  --> p : ∀ (e : Fin 3), LD d (fun x => (x.ofLp e - R.ofLp e) ^ 2) fun x => ↑2 * (x.ofLp e - R.ofLp e) ^ (2 - 1) * (ev d).ofLp e
  exact (((p 0).add (p 1)).add (p 2)).cg fun x => by fin_cases d <;> simp [ev]
lemma LD.g (d a R) : LD d (ga a R) (dg a R d) := (((LD.q d R).k (-a)).comp fun x => Real.hasDerivAt_exp _).cg fun x => by simp only [dg, ga]; /-> ⊢ -2 * a * ((x.ofLp d - R.ofLp d) * rexp (-a * qd x R)) = rexp (-a * qd x R) * (-a * (2 * (x.ofLp d - R.ofLp d))) -/ ring
lemma LD.ibp (p : LD d f f') (i : BI f) (j : BI f') : HI f' 0 := by
  refine ⟨j.i, ?_⟩
  --> ⊢ ∫ (x : Space), f' x = 0
  simpa using integral_bilinear_hasLineDerivAt_right_eq_neg_left_of_integrable (μ := volume) (B := ContinuousLinearMap.mul ℝ ℝ) (f := fun _ => 1) (f' := fun _ => 0) (g := f) (g' := f') (v := ev d) (by simp) (by simpa using j.i) (by simpa using i.i) (fun x _ => LD.c (d := d) 1 x) (fun x _ => p x)
end
structure Sm (f : Space → ℝ) (f' : Fin 3 → Space → ℝ) : Prop where
  b : BI f
  d : ∀ d, BI (f' d)
  l : ∀ d, LD d f (f' d)
lemma Sm.g {a} (h : 0 < a) (R) : Sm (ga a R) (dg a R) := ⟨gaI h R, fun d => (gaL h R d).k _, fun d => LD.g d a R⟩
lemma Sm.k {f f'} (p : Sm f f') (a : ℝ) : Sm (fun x => a*f x) fun d x => a*f' d x := ⟨p.b.k a, fun d => (p.d d).k a, fun d => (p.l d).k a⟩
lemma Sm.add {f f' h h'} (p : Sm f f') (q : Sm h h') : Sm (fun x => f x+h x) fun d x => f' d x+h' d x := ⟨p.b.add q.b, fun d => (p.d d).add (q.d d), fun d => (p.l d).add (q.l d)⟩
lemma Sm.sum {n : ℕ} {f : ℕ → _} {f' : ℕ → _} (p : ∀ i < n, Sm (f i) (f' i)) : Sm (fun x => ∑ i ∈ range n, f i x) fun d x => ∑ i ∈ range n, f' i d x :=
  ⟨BI.sum fun i h => (p i (mem_range.1 h)).b, fun d => BI.sum fun i h => (p i (mem_range.1 h)).d d, fun d x => HasDerivAt.fun_sum fun i h => (p i (mem_range.1 h)).l d x⟩
def gq (f' : Fin 3 → Space → ℝ) (x : Space) := ∑ d, f' d x^2
lemma gq0 (f x) : 0 ≤ gq f x := by unfold gq; /-> ⊢ 0 ≤ ∑ d, f d x ^ 2 -/ positivity
lemma Sm.q {f f'} (p : Sm f f') : BI (gq f') := BI.sum fun d _ => (p.d d).sq
lemma Sm.ibp {f f' d h h'} (p : Sm f f') (l : LD d h h') (b : Bd h) (b' : Bd h') : HI (fun x => h' x*f x+h x*f' d x) 0 :=
  (l.mul (p.l d)).ibp (b.bi p.b) ((b'.bi p.b).add (b.bi (p.d d)))
def kp (o a : ℝ) (O R x : Space) := 6*a-4*a*∑ d, (x d-R d)*(a*(x d-R d)+o*(x d-O d))
lemma kin {o a} (ho : 0 ≤ o) (ha : 0 < a) (O R) : BI (fun x => kp o a O R x*(ga o O x*ga a R x)) ∧ ∀ f f', Sm f f' → HI (fun x => kp o a O R x*(ga o O x*ga a R x)*f x-ga o O x*∑ d, dg a R d x*f' d x) 0 := by
  have b d := ((dgB ho O d).bi ((Sm.g ha R).d d)).add ((gaB ho O).bi (((gaI ha R).k (-2*a)).add ((gaQ ha R d).k (4*a^2))))
  --> b : ∀ (d : Fin 3), BI fun x => dg o O d x * dg a R d x + ga o O x * (-2 * a * ga a R x + 4 * a ^ 2 * ((x.ofLp d - R.ofLp d) ^ 2 * ga a R x))
  constructor
  --> ⊢ BI fun x => kp o a O R x * (ga o O x * ga a R x)
  · exact ((BI.sum (s := univ) fun d _ => b d).k (-1)).cg fun x => by simp only [kp, dg, Fin.sum_univ_three]; /-> x : Space  ⊢ (long) -/ ring
  --> ⊢ ∀ (f : Space → ℝ) (f' : Fin 3 → Space → ℝ), Sm f f' → HI (fun x => kp o a O R x * (ga o O x * ga a R x) * f x - ga o O x * ∑ d, dg a R d x * f' d x) 0
  intro f f' p
  --> f : Space → ℝ;  f' : Fin 3 → Space → ℝ;  p : Sm f f'
  exact ((HI.su fun d => p.ibp (((LD.g d o O).mul (((LD.x d (R d)).mul (LD.g d a R)).k (-2*a))).cg fun x => by simp only [dg]; ring) ((gaB ho O).mul (dgB ha.le R d)) (b d).b).k (-1)).cg (fun x => by simp only [kp, dg, Fin.sum_univ_three]; ring) (by simp)

lemma hardy {a η f f'} (ha : 0 ≤ a) (h : 0 < η) (R) (p : Sm f f') : ∃ z, HI z 0 ∧ ∀ x, ga a R x*(1/(4*(qd x R+η))-a)*f x^2+z x ≤ ga a R x*gq f' x := by
  have P x : 0 < qd x R+η := by linarith [qd0 x R]
  have b1 : Bd fun x => (qd x R+η)⁻¹ := ⟨by unfold qd; fun_prop, η⁻¹, fun x => by rw [abs_inv, abs_of_pos (P x)]; gcongr; /-> x : Space  ⊢ η ≤ qd x R + η -/ linarith [qd0 x R]⟩
  have b2 d : Bd fun x : Space => (x d-R d)*(qd x R+η)⁻¹ := ⟨by unfold qd; fun_prop, 1+η⁻¹, fun x => by
    --> d : Fin 3;  x : Space  ⊢ |(x.ofLp d - R.ofLp d) * (qd x R + η)⁻¹| ≤ 1 + η⁻¹
    rw [abs_mul, abs_inv, abs_of_pos (P x), mul_inv_le_iff₀ (P x)]
    --> ⊢ |x.ofLp d - R.ofLp d| ≤ (1 + η⁻¹) * (qd x R + η)
    nlinarith [qdd x R d, sq_abs (x d-R d), inv_mul_cancel₀ h.ne', mul_nonneg (inv_pos.2 h).le (qd0 x R), sq_nonneg (|x d-R d|-1)]⟩
  have l d := (LD.g d a R).mul ((LD.x d (R d)).mul (((LD.q d R).add (LD.c η)).comp (F := fun x => x⁻¹) fun x => hasDerivAt_inv (P x).ne'))
  --> l : ∀ (d : Fin 3), LD d (fun x => ga a R x * ((x.ofLp d - R.ofLp d) * (qd x R + η)⁻¹)) fun x => dg a R d x * ((x.ofLp d - R.ofLp d) * (qd x R + η)⁻¹) + ga a R x * (1 * (qd x R + η)⁻¹ + (x.ofLp d - R.ofLp d) * (-((qd x R + η) ^ 2)⁻¹ * (2 * (x.ofLp d - R.ofLp d) + 0)))
  have s : Sm _ _ := ⟨p.b.mul p.b, fun d => ((p.d d).mul p.b).add (p.b.mul (p.d d)), fun d => (p.l d).mul (p.l d)⟩
  --> s : Sm (fun x => f x * f x) fun d x => f' d x * f x + f x * f' d x
  refine ⟨_, ((HI.su fun d => s.ibp (l d) ((gaB ha R).mul (b2 d)) (((dgB ha R d).mul (b2 d)).add ((gaB ha R).mul ((b1.add (((b2 d).mul (b2 d)).k (-2))).cg fun x => by rw [← inv_pow]; ring)))).k (-1/2)).cg (fun _ => rfl) (by simp), fun x => ?_⟩
  --> x : Space
  --> ⊢ … + -1 / 2 * ∑ i, ((dg a R i x * ((x.ofLp i - R.ofLp i) * (qd x R + η)⁻¹) + ga a R x * (1 * (qd x R + η)⁻¹ + (x.ofLp i - R.ofLp i) * (-((qd x R + η) ^ 2)⁻¹ * (2 * (x.ofLp i - R.ofLp i) + 0)))) * (f x * f x) + ga a R x * ((x.ofLp i - R.ofLp i) * (qd x R + η)⁻¹) * (f' i x * f x + f x * f' i x)) ≤ ga a R x * gq f' x
  have e : 0 ≤ 1-qd x R*(qd x R+η)⁻¹ := by rw [sub_nonneg, mul_inv_le_iff₀ (P x)]; /-> ⊢ qd x R ≤ 1 * (qd x R + η) -/ linarith
  have u := inv_pos.2 (P x)
  --> u : 0 < (qd x R + η)⁻¹
  simp only [← inv_pow, one_div, mul_inv]
  --> ⊢ ga a R x * (4⁻¹ * (qd x R + η)⁻¹ - a) * f x ^ 2 + -1 / 2 * ∑ x_1, ((dg a R x_1 x * ((x.ofLp x_1 - R.ofLp x_1) * (qd x R + η)⁻¹) + ga a R x * (1 * (qd x R + η)⁻¹ + (x.ofLp x_1 - R.ofLp x_1) * (-(qd x R + η)⁻¹ ^ 2 * (2 * (x.ofLp x_1 - R.ofLp x_1) + 0)))) * (f x * f x) + ga a R x * ((x.ofLp x_1 - R.ofLp x_1) * (qd x R + η)⁻¹) * (f' x_1 x * f x + f x * f' x_1 x)) ≤ ga a R x * gq f' x
  generalize (qd x R+η)⁻¹ = w at *
  --> w : ℝ;  e : 0 ≤ 1 - qd x R * w;  u : 0 < w
  --> ⊢ ga a R x * (4⁻¹ * w - a) * f x ^ 2 + -1 / 2 * ∑ x_1, ((dg a R x_1 x * ((x.ofLp x_1 - R.ofLp x_1) * w) + ga a R x * (1 * w + (x.ofLp x_1 - R.ofLp x_1) * (-w ^ 2 * (2 * (x.ofLp x_1 - R.ofLp x_1) + 0)))) * (f x * f x) + ga a R x * ((x.ofLp x_1 - R.ofLp x_1) * w) * (f' x_1 x * f x + f x * f' x_1 x)) ≤ ga a R x * gq f' x
  have := ga0 a R x
  --> this : 0 < ga a R x
  have : 0 ≤ ga a R x*(∑ d, (f' d x+(x d-R d)*w*f x/2)^2+(1-qd x R*w)*(a+5/4*w)*f x^2) := by positivity
  simp only [gq, dg, qd, Fin.sum_univ_three] at this ⊢
  --> this : 0 ≤ ga a R x * ((f' 0 x + (x.ofLp 0 - R.ofLp 0) * w * f x / 2) ^ 2 + (f' 1 x + (x.ofLp 1 - R.ofLp 1) * w * f x / 2) ^ 2 + (f' 2 x + (x.ofLp 2 - R.ofLp 2) * w * f x / 2) ^ 2 + (1 - ((x.ofLp 0 - R.ofLp 0) ^ 2 + (x.ofLp 1 - R.ofLp 1) ^ 2 + (x.ofLp 2 - R.ofLp 2) ^ 2) * w) * (a + 5 / 4 * w) * f x ^ 2)
  --> ⊢ (long)
  linarith

lemma poi1 {a : ℝ} (ha : 0 < a) {f f' : ℝ → ℝ} (b : Bd f) (b' : Bd f') (l : ∀ x, HasDerivAt f (f' x) x) (z : f 0 = 0) : 0 ≤ ∫ x, (f' x*f' x+ -2*a*(f x*f x))*exp (-a*x^2) := by
  have i := ((b'.mul b').add ((b.mul b).k (-2*a))).int (integrable_exp_neg_mul_sq ha)
  --> i : Integrable (fun x => (f' x * f' x + -2 * a * (f x * f x)) * rexp (-a * x ^ 2)) volume
  have D x : ∃ y, HasDerivAt (fun x => f x*f x/x*exp (-a*x^2)) y x ∧ y ≤ (f' x*f' x+ -2*a*(f x*f x))*exp (-a*x^2) := by
    have e := ((hasDerivAt_pow 2 x).const_mul (-a)).exp
    --> e : HasDerivAt (fun x => rexp (-a * x ^ 2)) (rexp (-a * x ^ 2) * (-a * (↑2 * x ^ (2 - 1)))) x
    by_cases h : x = 0
    --> h : x = 0
    · subst h
      --> e : HasDerivAt (fun x => rexp (-a * x ^ 2)) (rexp (-a * 0 ^ 2) * (-a * (↑2 * 0 ^ (2 - 1)))) 0
      --> ⊢ ∃ y, HasDerivAt … y 0 ∧ y ≤ (f' 0 * f' 0 + -2 * a * (f 0 * f 0)) * rexp (-a * 0 ^ 2)
      have : HasDerivAt (fun x => f x*f x/x) (f' 0*f' 0) 0 := by
        have := hasDerivAt_iff_tendsto_slope.1 (l 0)
        --> this : Tendsto (slope f 0) (𝓝[≠] 0) (𝓝 (f' 0))
        exact hasDerivAt_iff_tendsto_slope.2 ((this.mul this).congr fun x => by simp [slope, z]; /-> ⊢ x⁻¹ * f x * (x⁻¹ * f x) = x⁻¹ * (f x * f x / x) -/ ring)
      exact ⟨_, this.mul e, by simp [z]⟩
    --> h : ¬x = 0
    refine ⟨_, (((l x).fun_mul (l x)).fun_div (hasDerivAt_id' x) h).mul e, ?_⟩
    --> ⊢ ((f' x * f x + f x * f' x) * x - f x * f x * 1) / x ^ 2 * rexp (-a * x ^ 2) + f x * f x / x * (rexp (-a * x ^ 2) * (-a * (↑2 * x ^ (2 - 1)))) ≤ …
    have : 0 ≤ (f' x-f x/x)^2*exp (-a*x^2) := by positivity
    refine sub_nonneg.1 (this.trans_eq ?_); norm_num; field_simp; /-> ⊢ (f' x * x - f x) ^ 2 = x ^ 2 * (f' x ^ 2 + -(f x ^ 2 * a * 2)) - f x * (f' x * x * (1 + 1) - f x + -(f x * x ^ 2 * a * 2)) -/ ring
  choose y h1 h2 using D
  --> y : ℝ → ℝ;  h1 : ∀ (x : ℝ), HasDerivAt (fun x => f x * f x / x * rexp (-a * x ^ 2)) (y x) x
  --> h2 : ∀ (x : ℝ), y x ≤ (f' x * f' x + -2 * a * (f x * f x)) * rexp (-a * x ^ 2)
  refine ge_of_tendsto (intervalIntegral_tendsto_integral i tendsto_neg_atTop_atBot tendsto_id) ?_
  --> ⊢ ∀ᶠ (c : ℝ) in atTop, 0 ≤ ∫ (x : ℝ) in -c..id c, (f' x * f' x + -2 * a * (f x * f x)) * rexp (-a * x ^ 2)
  filter_upwards [eventually_gt_atTop 0] with L hL
  --> L : ℝ;  hL : 0 < L
  --> ⊢ 0 ≤ ∫ (x : ℝ) in -L..id L, (f' x * f' x + -2 * a * (f x * f x)) * rexp (-a * x ^ 2)
  refine le_trans ?_ (intervalIntegral.sub_le_integral_of_hasDeriv_right_of_le (by simp; linarith) (fun x _ => (h1 x).continuousAt.continuousWithinAt) (fun x _ => (h1 x).hasDerivWithinAt) i.integrableOn fun x _ => h2 x)
  --> ⊢ 0 ≤ f (id L) * f (id L) / id L * rexp (-a * id L ^ 2) - f (-L) * f (-L) / -L * rexp (-a * (-L) ^ 2)
  simp only [id, div_neg, neg_mul, sub_neg_eq_add, ← sq]; /-> ⊢ 0 ≤ f L ^ 2 / L * rexp (-(a * L ^ 2)) + f (-L) ^ 2 / L * rexp (-(a * (-L) ^ 2)) -/ positivity
end
end
section
open MeasureTheory Finset Filter Topology
open Real (exp exp_pos exp_add exp_le_exp pi_pos)
open scoped Real
noncomputable section
def In (a b : ℝ) (n : ℕ) (q : ℝ) := ∫ t in a..b, t^(2*n)*exp (-q*t^2)
macro "ii" : tactic => `(tactic| (apply Continuous.intervalIntegrable; fun_prop))
lemma InD (a b n q) : HasDerivAt (In a b n) (-In a b (n+1) q) q := by
  rw [In, ← intervalIntegral.integral_neg]
  --> ⊢ HasDerivAt (In a b n) (∫ (x : ℝ) in a..b, -(x ^ (2 * (n + 1)) * rexp (-q * x ^ 2))) q
  refine (intervalIntegral.hasDerivAt_integral_of_dominated_loc_of_deriv_le (F := fun q t => t^(2*n)*exp (-q*t^2)) (F' := fun q t => -(t^(2*(n+1))*exp (-q*t^2))) (bound := fun t => |t^(2*(n+1))| *exp (-(q-1)*t^2)) (Ioi_mem_nhds (sub_one_lt q)) (.of_forall fun _ => by fun_prop) (by ii) (by fun_prop) (ae_of_all _ fun t _ x h => ?_) (by ii) (ae_of_all _ fun t _ x h => ?_)).2
  --> t : ℝ;  x✝ : t ∈ Set.uIoc a b;  x : ℝ;  h : x ∈ Set.Ioi (q - 1)
  --> ⊢ ‖-(t ^ (2 * (n + 1)) * rexp (-x * t ^ 2))‖ ≤ |t ^ (2 * (n + 1))| * rexp (-(q - 1) * t ^ 2)
  · simp only [Real.norm_eq_abs, abs_neg, abs_mul, Real.abs_exp]; gcongr; /-> ⊢ q - 1 ≤ x -/ exact le_of_lt h
  --> t : ℝ;  x✝ : t ∈ Set.uIoc a b;  x : ℝ;  h : x ∈ Set.Ioi (q - 1)
  --> ⊢ HasDerivAt (fun x => t ^ (2 * n) * rexp (-x * t ^ 2)) (-(t ^ (2 * (n + 1)) * rexp (-x * t ^ 2))) x
  · exact hdc ((((hasDerivAt_neg' x).mul_const (t^2)).exp).const_mul _) (by ring)
@[fun_prop] lemma InC (a b n) : Continuous (In a b n) := continuous_iff_continuousAt.2 fun q => (InD a b n q).continuousAt
lemma InR (a b) (n : ℕ) (q) : (2*n+1)*In a b n q-2*q*In a b (n+1) q = b^(2*n+1)*exp (-q*b^2)-a^(2*n+1)*exp (-q*a^2) := by
  simp only [In, ← intervalIntegral.integral_const_mul]
  --> ⊢ (∫ (x : ℝ) in a..b, (2 * ↑n + 1) * (x ^ (2 * n) * rexp (-q * x ^ 2))) - ∫ (x : ℝ) in a..b, 2 * q * (x ^ (2 * (n + 1)) * rexp (-q * x ^ 2)) = …
  rw [← intervalIntegral.integral_sub (by ii) (by ii)]
  --> ⊢ ∫ (x : ℝ) in a..b, … - … = …
  exact intervalIntegral.integral_eq_sub_of_hasDerivAt (f := fun b => b^(2*n+1)*exp (-q*b^2)) (fun x _ => hdc ((hasDerivAt_pow _ x).mul ((hasDerivAt_pow 2 x).const_mul (-q)).exp) (by simp; ring)) (by ii)
lemma In0 {a b} (h : a ≤ b) (n q) : 0 ≤ In a b n q := intervalIntegral.integral_nonneg h fun t _ => by rw [pow_mul]; /-> ⊢ 0 ≤ (t ^ 2) ^ n * rexp (-q * t ^ 2) -/ positivity
lemma InB {a b q} (h0 : 0 ≤ a) (h : a ≤ b) (n) (hq : 0 ≤ q) : In a b n q ≤ In a b n 0*exp (-a^2*q) := by
  simp only [In, ← intervalIntegral.integral_mul_const]
  --> ⊢ ∫ (t : ℝ) in a..b, t ^ (2 * n) * rexp (-q * t ^ 2) ≤ ∫ (x : ℝ) in a..b, x ^ (2 * n) * rexp (-0 * x ^ 2) * rexp (-a ^ 2 * q)
  refine intervalIntegral.integral_mono_on h (by ii) (by ii) fun t ht => ?_
  --> t : ℝ;  ht : t ∈ Set.Icc a b
  --> ⊢ t ^ (2 * n) * rexp (-q * t ^ 2) ≤ t ^ (2 * n) * rexp (-0 * t ^ 2) * rexp (-a ^ 2 * q)
  simp only [pow_mul, neg_zero, zero_mul, Real.exp_zero, mul_one]
  --> ⊢ (t ^ 2) ^ n * rexp (-q * t ^ 2) ≤ (t ^ 2) ^ n * rexp (-a ^ 2 * q)
  have := pow_le_pow_left₀ h0 ht.1 2
  --> this : a ^ 2 ≤ t ^ 2
  gcongr _ * exp ?_; /-> ⊢ -q * t ^ 2 ≤ -a ^ 2 * q -/ nlinarith
def Kc (s q : ℝ) := 2/√π*In 0 (√s)⁻¹ 0 q
def Nn (s : ℝ) (R x : Space) := (gn s⁻¹)⁻¹*ga s⁻¹ R x
lemma gns {s} (h : 0 < s) : gn s⁻¹ = (√π*√s)^3 := by
  rw [gn, div_inv_eq_mul, ← Real.sqrt_mul pi_pos.le, pow_succ, Real.sq_sqrt (by positivity)]
lemma NnI {s} (h : 0 < s) (R) : BI (Nn s R) := (gaI (inv_pos.2 h) R).k _
lemma Nn0 {s} (h : 0 < s) (R x) : 0 ≤ Nn s R x := (mul_pos (inv_pos.2 (gn0 (inv_pos.2 h))) (ga0 ..)).le
lemma Nne {s} (h : 0 < s) (R x) : π*Nn s R x = 1/√π*((√s)⁻¹^3*exp (-qd x R*(√s)⁻¹^2)) := by
  rw [Nn, gns h, ga, inv_pow _ 2, Real.sq_sqrt h.le]
  --> ⊢ π * (((√π * √s) ^ 3)⁻¹ * rexp (-s⁻¹ * qd x R)) = 1 / √π * ((√s)⁻¹ ^ 3 * rexp (-qd x R * s⁻¹))
  field_simp; /-> ⊢ π = √π ^ 2 -/ simp [pi_pos.le]
lemma NnN {s t} (h : 0 < s) (k : 0 < t) (R S) : HI (fun x => Nn s R x*Nn t S x) (Nn (s+t) S R) := by
  refine ((ggH (a := s⁻¹) (b := t⁻¹) (by positivity) R S).k ((gn s⁻¹)⁻¹*(gn t⁻¹)⁻¹)).cg (fun x => by unfold Nn; ring) ?_
  --> ⊢ Nn (s + t) S R = (gn s⁻¹)⁻¹ * (gn t⁻¹)⁻¹ * (rexp (-(s⁻¹ * t⁻¹ / (s⁻¹ + t⁻¹)) * qd R S) * gn (s⁻¹ + t⁻¹))
  rw [show s⁻¹*t⁻¹/(s⁻¹+t⁻¹) = (s+t)⁻¹ by field_simp; ring, show s⁻¹+t⁻¹ = (s*t/(s+t))⁻¹ by field_simp; ring, Nn, ga, gns h, gns k, gns (by positivity), gns (by positivity), Real.sqrt_div (by positivity), Real.sqrt_mul h.le]
  --> ⊢ ((√π * √(s + t)) ^ 3)⁻¹ * rexp (-(s + t)⁻¹ * qd R S) = ((√π * √s) ^ 3)⁻¹ * ((√π * √t) ^ 3)⁻¹ * (rexp (-(s + t)⁻¹ * qd R S) * (√π * (√s * √t / √(s + t))) ^ 3)
  field_simp
lemma Kc0 (s q) : 0 ≤ Kc s q := mul_nonneg (by positivity) (In0 (by positivity) ..)
lemma Kcs (s t q) : Kc s q-Kc t q = 2/√π*In (√t)⁻¹ (√s)⁻¹ 0 q := by
  simp only [Kc, In]; /-> ⊢ (2 / √π * ∫ (t : ℝ) in 0..(√s)⁻¹, t ^ (2 * 0) * rexp (-q * t ^ 2)) - 2 / √π * ∫ (t : ℝ) in 0..(√t)⁻¹, t ^ (2 * 0) * rexp (-q * t ^ 2) = 2 / √π * ∫ (t : ℝ) in (√t)⁻¹..(√s)⁻¹, t ^ (2 * 0) * rexp (-q * t ^ 2) -/ rw [← mul_sub, intervalIntegral.integral_interval_sub_left (by ii) (by ii)]
lemma Kcm {s t} (h : 0 < s) (k : s ≤ t) (q) : Kc t q ≤ Kc s q := by
  rw [← sub_nonneg, Kcs]; /-> ⊢ 0 ≤ 2 / √π * In (√t)⁻¹ (√s)⁻¹ 0 q -/ exact mul_nonneg (by positivity) (In0 (by gcongr) ..)
lemma Kcq (s) {q} (h : 0 ≤ q) : Kc s q ≤ Kc s 0 := by
  unfold Kc; gcongr; /-> ⊢ In 0 (√s)⁻¹ 0 q ≤ In 0 (√s)⁻¹ 0 0 -/ simpa using InB le_rfl (b := (√s)⁻¹) (by positivity) 0 h
lemma Kcz (s) : Kc s 0 = 2/√π/√s := by simp [Kc, In, div_eq_mul_inv]
lemma Inb (q b) : HasDerivAt (fun b => In 0 b 0 q) (b^(2*0)*exp (-q*b^2)) b :=
  (Continuous.integral_hasStrictDerivAt (f := fun t : ℝ => t^(2*0)*exp (-q*t^2)) (by fun_prop) 0 b).hasDerivAt
lemma KcD {s} (h : 0 < s) (R x) : HasDerivAt (fun s => Kc s (qd x R)) (-(π*Nn s R x)) s :=
  hdc (((Inb _ _).comp s ((Real.hasDerivAt_sqrt h.ne').fun_inv (by positivity))).const_mul _) (by rw [Nne h]; /-> ⊢ -(1 / √π * ((√s)⁻¹ ^ 3 * rexp (-qd x R * (√s)⁻¹ ^ 2))) = 2 / √π * ((√s)⁻¹ ^ (2 * 0) * rexp (-qd x R * (√s)⁻¹ ^ 2) * (-(1 / (2 * √s)) / √s ^ 2)) -/ ring)
lemma KcT (q) : Tendsto (fun s => Kc s q) atTop (𝓝 0) := by
  simpa [Kc, In] using ((Inb q 0).continuousAt.tendsto.comp (tendsto_inv_atTop_zero.comp Real.tendsto_sqrt_atTop)).const_mul (2/√π)
lemma tad (s : ℝ) : Tendsto (fun u : ℝ => s+u) atTop atTop := tendsto_atTop_add_const_left _ _ tendsto_id
lemma KcI {s} (h : 0 < s) (R x) : HI (fun u : ℝ => if 0 < u then π*Nn (s+u) R x else 0) (Kc s (qd x R)) := by
  have d (u : ℝ) (k : u ∈ Set.Ici 0) : HasDerivAt (fun u => -Kc (s+u) (qd x R)) (π*Nn (s+u) R x) u := hdc ((KcD (add_pos_of_pos_of_nonneg h k) R x).comp_const_add s u).neg (by simp)
  have p (u : ℝ) (k : u ∈ Set.Ioi 0) := mul_nonneg pi_pos.le (Nn0 (add_pos h k) R x)
  --> p : ∀ u ∈ Set.Ioi 0, 0 ≤ π * Nn (s + u) R x
  have t := ((KcT (qd x R)).comp (tad s)).neg
  --> t : Tendsto (fun x_1 => -((fun s => Kc s (qd x R)) ∘ fun u => s + u) x_1) atTop (𝓝 (-0))
  exact (HI.mk ((integrableOn_Ioi_deriv_of_nonneg' d p t).integrable_indicator measurableSet_Ioi) ((integral_indicator measurableSet_Ioi).trans (integral_Ioi_of_hasDerivAt_of_nonneg' d p t))).cg (by simp [Set.indicator]) (by simp)
lemma KcPD {ι : Type} (I : Finset ι) (c s : ι → ℝ) (R : ι → Space) (h : ∀ i ∈ I, 0 < s i) : 0 ≤ ∑ i ∈ I, ∑ j ∈ I, c i*c j*Kc (s i+s j) (qd (R i) (R j)) := by
  refine (HI.sum I fun i a => HI.sum I fun j b => (KcI (add_pos (h i a) (h j b)) (R j) (R i)).k (c i*c j)).pos fun u => ?_
  --> u : ℝ
  --> ⊢ 0 ≤ ∑ i ∈ I, ∑ i_1 ∈ I, c i * c i_1 * if 0 < u then π * Nn (s i + s i_1 + u) (R i_1) (R i) else 0
  by_cases k : 0 < u <;> simp only [k, if_true, if_false, mul_zero, sum_const_zero, le_rfl]
  --> k : 0 < u  ⊢ 0 ≤ ∑ x ∈ I, ∑ x_1 ∈ I, c x * c x_1 * (π * Nn (s x + s x_1 + u) (R x_1) (R x))
  refine ((HI.sum I fun i a => HI.sum I fun j b => (NnN (add_pos (h i a) (half_pos k)) (add_pos (h j b) (half_pos k)) (R i) (R j)).k (c i*c j*π)).pos fun x => ?_).trans_eq (by (scg); /-> x✝³ : ι;  x✝² : x✝³ ∈ I;  x✝¹ : ι;  x✝ : x✝¹ ∈ I  ⊢ c x✝³ * c x✝¹ * π * Nn (s x✝³ + u / 2 + (s x✝¹ + u / 2)) (R x✝¹) (R x✝³) = c x✝³ * c x✝¹ * (π * Nn (s x✝³ + s x✝¹ + u) (R x✝¹) (R x✝³)) -/ ring_nf)
  --> x : Space
  --> ⊢ 0 ≤ ∑ i ∈ I, ∑ i_1 ∈ I, c i * c i_1 * π * (Nn (s i + u / 2) (R i) x * Nn (s i_1 + u / 2) (R i_1) x)
  refine (mul_nonneg (mul_self_nonneg (∑ i ∈ I, c i*Nn (s i+u/2) (R i) x)) pi_pos.le).trans_eq ?_
  --> ⊢ ((∑ i ∈ I, c i * Nn (s i + u / 2) (R i) x) * ∑ i ∈ I, c i * Nn (s i + u / 2) (R i) x) * π = …
  rw [sum_mul_sum]; simp only [sum_mul]; (scg); /-> x✝³ : ι;  x✝² : x✝³ ∈ I;  x✝¹ : ι;  x✝ : x✝¹ ∈ I  ⊢ c x✝³ * Nn (s x✝³ + u / 2) (R x✝³) x * (c x✝¹ * Nn (s x✝¹ + u / 2) (R x✝¹) x) * π = c x✝³ * c x✝¹ * π * (Nn (s x✝³ + u / 2) (R x✝³) x * Nn (s x✝¹ + u / 2) (R x✝¹) x) -/ ring
lemma NnK {s t} (h : 0 < s) (k : 0 < t) (R S) : HI (fun x => Nn s R x*Kc t (qd x S)) (Kc (s+t) (qd R S)) := by
  have : HI (fun z : ℝ × Space => Nn s R z.2*if 0 < z.1 then π*Nn (t+z.1) S z.2 else 0) (Kc (s+t) (qd R S)) := by
    refine HI.fub (Measurable.mul (by unfold Nn ga qd; fun_prop) (Measurable.ite (measurableSet_lt (by fun_prop) (by fun_prop)) (by unfold Nn gn ga qd; fun_prop) (by fun_prop))) (fun z => mul_nonneg (Nn0 h ..) ?_) (fun u => ?_) (KcI (add_pos h k) S R)
    --> z : ℝ × Space  ⊢ 0 ≤ if 0 < z.1 then π * Nn (t + z.1) S z.2 else 0
    · split_ifs with a; /-> a : 0 < z.1  ⊢ 0 ≤ π * Nn (t + z.1) S z.2 -/ exacts [mul_nonneg pi_pos.le (Nn0 (add_pos k a) ..), le_rfl]
    --> u : ℝ
    --> ⊢ HI (fun y => Nn s R (u, y).2 * if 0 < (u, y).1 then π * Nn (t + (u, y).1) S (u, y).2 else 0) (if 0 < u then π * Nn (s + t + u) S R else 0)
    · by_cases a : 0 < u <;> simp only [a, if_true, if_false]
      --> a : 0 < u  ⊢ HI (fun y => Nn s R y * (π * Nn (t + u) S y)) (π * Nn (s + t + u) S R)
      · exact ((NnN h (add_pos k a) R S).k π).cg (fun _ => by ring) (by rw [add_assoc])
      --> a : ¬0 < u  ⊢ HI (fun y => Nn s R y * 0) 0
      · constructor <;> simp
  exact (HI.mk this.i.integral_prod_right ((integral_prod_symm _ this.i).symm.trans this.e)).cg (fun x => ((KcI k S x).k _).e.symm) rfl
lemma coul {r : ℝ} (h : 0 < r) : 1/r = 2/√π*∫ t in Set.Ioi 0, exp (-r^2*t^2) := by
  rw [integral_gaussian_Ioi, Real.sqrt_div pi_pos.le, Real.sqrt_sq h.le]; field_simp
lemma Sr {r : ℝ} (h : 0 < r) (s) : 1/r-Kc s (r^2) = 2/√π*∫ t in Set.Ioi (√s)⁻¹, exp (-r^2*t^2) := by
  have i := integrable_exp_neg_mul_sq (pow_pos h 2)
  --> i : Integrable (fun x => rexp (-r ^ 2 * x ^ 2)) volume
  rw [coul h, ← intervalIntegral.integral_interval_add_Ioi (b := (√s)⁻¹) i.integrableOn i.integrableOn]
  --> ⊢ 2 / √π * ((∫ (x : ℝ) in 0..(√s)⁻¹, rexp (-r ^ 2 * x ^ 2)) + ∫ (x : ℝ) in Set.Ioi (√s)⁻¹, rexp (-r ^ 2 * x ^ 2) ∂volume) - Kc s (r ^ 2) = …
  simp [Kc, In, mul_add]
lemma Sr0 {r : ℝ} (h : 0 < r) (s) : 0 ≤ 1/r-Kc s (r^2) := by rw [Sr h]; /-> ⊢ 0 ≤ 2 / √π * ∫ (t : ℝ) in Set.Ioi (√s)⁻¹, rexp (-r ^ 2 * t ^ 2) -/ positivity
lemma Srm {r t : ℝ} (h : 0 < r) (k : r ≤ t) (s) : 1/t-Kc s (t^2) ≤ 1/r-Kc s (r^2) := by
  rw [Sr h, Sr (h.trans_le k)]
  --> ⊢ 2 / √π * ∫ (t_1 : ℝ) in Set.Ioi (√s)⁻¹, rexp (-t ^ 2 * t_1 ^ 2) ≤ 2 / √π * ∫ (t : ℝ) in Set.Ioi (√s)⁻¹, rexp (-r ^ 2 * t ^ 2)
  exact mul_le_mul_of_nonneg_left (integral_mono (integrable_exp_neg_mul_sq (pow_pos (h.trans_le k) 2)).integrableOn (integrable_exp_neg_mul_sq (pow_pos h 2)).integrableOn fun x => by dsimp only; gcongr) (by positivity)
lemma NnC {s} (h : 0 < s) (R S) : HI (fun x => Nn s R x*(1/‖x-S‖)) (Kc s (qd R S)) := by
  have p (n : ℕ) := NnK h (t := 1/(n+1)) (by positivity) R S
  --> p : ∀ (n : ℕ), HI (fun x => Nn s R x * Kc (1 / (↑n + 1)) (qd x S)) (Kc (s + 1 / (↑n + 1)) (qd R S))
  have m : ∀ᵐ x : Space, Monotone fun n : ℕ => Nn s R x*Kc (1/(n+1)) (qd x S) := ae_of_all _ fun x a b e => mul_le_mul_of_nonneg_left (Kcm (by positivity) (by gcongr) _) (Nn0 h ..)
  have t : ∀ᵐ x : Space, Tendsto (fun n : ℕ => Nn s R x*Kc (1/(n+1)) (qd x S)) atTop (𝓝 (Nn s R x*(1/‖x-S‖))) := by
    filter_upwards [Measure.ae_ne volume S] with x e
    --> x : Space;  e : x ≠ S
    have r := norm_sub_pos_iff.2 e
    --> r : 0 < ‖x - S‖
    rw [coul r]; refine .const_mul _ (.const_mul _ ?_)
    --> ⊢ Tendsto (fun n => In 0 (√(1 / (↑n + 1)))⁻¹ 0 (qd x S)) atTop (𝓝 (∫ (t : ℝ) in Set.Ioi 0, rexp (-‖x - S‖ ^ 2 * t ^ 2)))
    simpa [In, qdn] using intervalIntegral_tendsto_integral_Ioi 0 (integrable_exp_neg_mul_sq (pow_pos r 2)).integrableOn (Real.tendsto_sqrt_atTop.comp (tendsto_atTop_add_const_right _ 1 tendsto_natCast_atTop_atTop))
  have l : Tendsto (fun n : ℕ => ∫ x, Nn s R x*Kc (1/(n+1)) (qd x S)) atTop (𝓝 (Kc s (qd R S))) := by
    simp only [(p _).e]
    --> ⊢ Tendsto (fun n => Kc (s + 1 / (↑n + 1)) (qd R S)) atTop (𝓝 (Kc s (qd R S)))
    exact (KcD h S R).continuousAt.tendsto.comp (by simpa using tendsto_one_div_add_atTop_nhds_zero_nat.const_add s)
  have i : Integrable fun x => Nn s R x*(1/‖x-S‖) := by
    refine ⟨((NnI h R).b.m.mul (by fun_prop)).aestronglyMeasurable, (hasFiniteIntegral_iff_ofReal (ae_of_all _ fun x => mul_nonneg (Nn0 h ..) (by positivity))).2 ?_⟩
    --> ⊢ ∫⁻ (a : Space), ENNReal.ofReal (Nn s R a * (1 / ‖a - S‖)) < ⊤
    have := lintegral_tendsto_of_tendsto_of_monotone (fun n => (p n).i.aemeasurable.ennreal_ofReal) (m.mono fun x h a b e => ENNReal.ofReal_le_ofReal (h e)) (t.mono fun x h => ENNReal.tendsto_ofReal h)
    --> this : Tendsto (fun n => ∫⁻ (x : Space), ENNReal.ofReal (Nn s R x * Kc (1 / (↑n + 1)) (qd x S))) atTop (𝓝 (∫⁻ (x : Space), ENNReal.ofReal (Nn s R x * (1 / ‖x - S‖))))
    rw [tendsto_nhds_unique this ((ENNReal.tendsto_ofReal l).congr fun n => ofReal_integral_eq_lintegral_ofReal (p n).i (ae_of_all _ fun x => mul_nonneg (Nn0 h ..) (Kc0 ..)))]; /-> ⊢ ENNReal.ofReal (Kc s (qd R S)) < ⊤ -/ simp
  exact ⟨i, tendsto_nhds_unique (integral_tendsto_of_tendsto_of_monotone (fun n => (p n).i) i m t) l⟩
lemma gaN {a} (h : 0 < a) (R x) : ga a R x = gn a*Nn a⁻¹ R x := by simp [Nn, (gn0 h).ne']
lemma NNC {s t} (h : 0 < s) (k : 0 < t) (R S) : HI (fun z : Space × Space => Nn s R z.1*Nn t S z.2*(1/‖z.1-z.2‖)) (Kc (s+t) (qd R S)) :=
  HI.fub (by unfold Nn ga qd; fun_prop) (fun z => mul_nonneg (mul_nonneg (Nn0 h ..) (Nn0 k ..)) (by positivity)) (fun x => ((NnC k S x).k (Nn s R x)).cg (fun y => by rw [norm_sub_rev]; ring) (by rw [qdc])) (NnK h k R S)
lemma BI.coul {f : Space → ℝ} (p : BI f) (R) : Integrable fun x => 1/‖x-R‖*f x := by
  refine (p.i.norm.add (p.b.int ((NnC (inv_pos.2 one_pos) R R).k (exp 1*gn 1)).i).norm).mono' (Measurable.mul (by fun_prop) p.b.m).aestronglyMeasurable (ae_of_all _ fun x => ?_)
  --> x : Space
  --> ⊢ ‖1 / ‖x - R‖ * f x‖ ≤ ((fun a => ‖f a‖) + fun a => ‖f a * (rexp 1 * gn 1 * (Nn 1⁻¹ R a * (1 / ‖a - R‖)))‖) x
  dsimp only [Pi.add_apply]
  --> ⊢ ‖1 / ‖x - R‖ * f x‖ ≤ ‖f x‖ + ‖f x * (rexp 1 * gn 1 * (Nn 1⁻¹ R x * (1 / ‖x - R‖)))‖
  rcases le_total 1 ‖x-R‖ with h | h
  --> h : 1 ≤ ‖x - R‖
  · refine le_add_of_le_of_nonneg ?_ (norm_nonneg _)
    --> ⊢ ‖1 / ‖x - R‖ * f x‖ ≤ ‖f x‖
    rw [norm_mul]; /-> ⊢ ‖1 / ‖x - R‖‖ * ‖f x‖ ≤ ‖f x‖ -/ exact mul_le_of_le_one_left (norm_nonneg _) (by simpa using inv_le_one_of_one_le₀ h)
  --> h : ‖x - R‖ ≤ 1
  · refine le_add_of_nonneg_of_le (norm_nonneg _) ?_
    --> ⊢ ‖1 / ‖x - R‖ * f x‖ ≤ ‖f x * (rexp 1 * gn 1 * (Nn 1⁻¹ R x * (1 / ‖x - R‖)))‖
    calc _ ≤ ‖exp 1*ga 1 R x‖*‖1/‖x-R‖*f x‖ := le_mul_of_one_le_left (norm_nonneg _) (by rw [ga, ← exp_add, qdn]; /-> ⊢ 1 ≤ ‖rexp (1 + -1 * ‖x - R‖ ^ 2)‖ -/ simpa using h)
      _ = _ := by rw [← norm_mul, gaN one_pos]; congr 1; /-> ⊢ rexp 1 * (gn 1 * Nn 1⁻¹ R x) * (1 / ‖x - R‖ * f x) = f x * (rexp 1 * gn 1 * (Nn 1⁻¹ R x * (1 / ‖x - R‖))) -/ ring

lemma green {s t} (h : 0 < s) (k : s ≤ t) (R) : ∃ P, Sm (fun x => Kc s (qd x R)-Kc t (qd x R)) P ∧ ∀ f f', Sm f f' → HI (fun x => ∑ d, P d x*f' d x) (4*π*∫ x, (Nn s R x-Nn t R x)*f x) := by
  have ht := h.trans_le k
  --> ht : 0 < t
  have ha : 0 < (√t)⁻¹ := by positivity
  have hb : (√t)⁻¹ ≤ (√s)⁻¹ := by gcongr
  have e1 := Nne h R; have e2 := Nne ht R
  --> e1 : ∀ (x : Space), π * Nn s R x = 1 / √π * ((√s)⁻¹ ^ 3 * rexp (-qd x R * (√s)⁻¹ ^ 2))
  --> e2 : ∀ (x : Space), π * Nn t R x = 1 / √π * ((√t)⁻¹ ^ 3 * rexp (-qd x R * (√t)⁻¹ ^ 2))
  simp only [Kcs]
  --> ⊢ ∃ P, Sm (fun x => 2 / √π * In (√t)⁻¹ (√s)⁻¹ 0 (qd x R)) P ∧ …
  generalize (√t)⁻¹ = a at *; generalize (√s)⁻¹ = b at *
  --> a : ℝ;  ha : 0 < a;  e2 : ∀ (x : Space), π * Nn t R x = 1 / √π * (a ^ 3 * rexp (-qd x R * a ^ 2))
  --> b : ℝ;  e1 : ∀ (x : Space), π * Nn s R x = 1 / √π * (b ^ 3 * rexp (-qd x R * b ^ 2));  hb : a ≤ b
  --> ⊢ ∃ P, Sm (fun x => 2 / √π * In a b 0 (qd x R)) P ∧ …
  have B n : Bd fun x => In a b n (qd x R)/ga (a^2) R x := ⟨by unfold ga qd; fun_prop, In a b n 0, fun x => by
    --> n : ℕ;  x : Space  ⊢ |In a b n (qd x R) / ga (a ^ 2) R x| ≤ In a b n 0
    rw [abs_of_nonneg (div_nonneg (In0 hb ..) (ga0 ..).le), div_le_iff₀ (ga0 ..)]; /-> ⊢ In a b n (qd x R) ≤ In a b n 0 * ga (a ^ 2) R x -/ exact InB ha.le hb n (qd0 ..)⟩
  have g x := ga0 (a^2) R x
  --> g : ∀ (x : Space), 0 < ga (a ^ 2) R x
  have a2 := pow_pos ha 2
  --> a2 : 0 < a ^ 2
  have b0 n : BI fun x => In a b n (qd x R) := ((B n).bi (gaI a2 R)).cg fun x => by have := g x; /-> n : ℕ;  x : Space;  this : 0 < ga (a ^ 2) R x  ⊢ In a b n (qd x R) = In a b n (qd x R) / ga (a ^ 2) R x * ga (a ^ 2) R x -/ field_simp
  have b1 d : BI fun x : Space => -4/√π*((x d-R d)*In a b 1 (qd x R)) := (((B 1).bi (gaL a2 R d)).k (-4/√π)).cg fun x => by have := g x; /-> d : Fin 3;  x : Space;  this : 0 < ga (a ^ 2) R x  ⊢ -4 / √π * ((x.ofLp d - R.ofLp d) * In a b 1 (qd x R)) = -4 / √π * (In a b 1 (qd x R) / ga (a ^ 2) R x * ((x.ofLp d - R.ofLp d) * ga (a ^ 2) R x)) -/ field_simp
  have b2 d : BI fun x : Space => (x d-R d)^2*In a b 2 (qd x R) := ((B 2).bi (gaQ a2 R d)).cg fun x => by have := g x; /-> d : Fin 3;  x : Space;  this : 0 < ga (a ^ 2) R x  ⊢ (x.ofLp d - R.ofLp d) ^ 2 * In a b 2 (qd x R) = In a b 2 (qd x R) / ga (a ^ 2) R x * ((x.ofLp d - R.ofLp d) ^ 2 * ga (a ^ 2) R x) -/ field_simp
  have l n d := (LD.q d R).comp fun x => InD a b n _
  --> l : ∀ (n : ℕ) (d : Fin 3), LD d (fun x => In a b n (qd x R)) fun x => -In a b (n + 1) (qd x R) * (2 * (x.ofLp d - R.ofLp d))
  refine ⟨_, ⟨(b0 0).k _, b1, fun d => ((l 0 d).k _).cg fun x => by ring_nf⟩, fun f f' p => ?_⟩
  --> f : Space → ℝ;  f' : Fin 3 → Space → ℝ;  p : Sm f f'
  --> ⊢ HI (fun x => ∑ d, -4 / √π * ((x.ofLp d - R.ofLp d) * In a b 1 (qd x R)) * f' d x) …
  have n : BI fun x => Nn s R x-Nn t R x := ((NnI h R).add ((NnI ht R).k (-1))).cg fun _ => by ring
  refine ((HI.su fun d => p.ibp ((((LD.x d (R d)).mul (l 1 d)).k (-4/√π)).cg fun x => by ring_nf) (b1 d).b (((b0 1).add ((b2 d).k (-2))).k (-4/√π)).b).add ((n.mul p.b).h.k (4*π))).cg (fun x => ?_) (by simp)
  --> x : Space
  --> ⊢ … = ∑ i, (-4 / √π * (In a b 1 (qd x R) + -2 * ((x.ofLp i - R.ofLp i) ^ 2 * In a b 2 (qd x R))) * f x + -4 / √π * ((x.ofLp i - R.ofLp i) * In a b 1 (qd x R)) * f' i x) + 4 * π * ((Nn s R x - Nn t R x) * f x)
  have r := InR a b 1 (qd x R)
  --> r : (2 * ↑1 + 1) * In a b 1 (qd x R) - 2 * qd x R * In a b (1 + 1) (qd x R) = b ^ (2 * 1 + 1) * rexp (-qd x R * b ^ 2) - a ^ (2 * 1 + 1) * rexp (-qd x R * a ^ 2)
  have q : qd x R = _ := qd.eq_1 x R
  --> q : qd x R = (x.ofLp 0 - R.ofLp 0) ^ 2 + (x.ofLp 1 - R.ofLp 1) ^ 2 + (x.ofLp 2 - R.ofLp 2) ^ 2
  simp only [Fin.sum_univ_three]; push_cast at r
  --> r : (2 * 1 + 1) * In a b 1 (qd x R) - 2 * qd x R * In a b 2 (qd x R) = b ^ 3 * rexp (-qd x R * b ^ 2) - a ^ 3 * rexp (-qd x R * a ^ 2)
  --> ⊢ (long)
  linear_combination 4*f x*(e2 x-e1 x)+4/√π*f x*r+8/√π*f x*In a b 2 (qd x R)*q
lemma dual {f f'} (p : Sm f f') (n : ℕ) (c s : ℕ → ℝ) (R : ℕ → Space) (h : ∀ i < n, 0 < s i) {η : ℝ} (hη : 0 < η) :
    2*∑ i ∈ range n, c i*∫ x, Nn (s i) (R i) x*f x ≤ η*(∫ x, gq f' x)+(∑ i ∈ range n, ∑ j ∈ range n, c i*c j*Kc (s i+s j) (qd (R i) (R j)))/(4*π*η) := by
  have T R : Tendsto (fun t => ∫ x, Nn t R x*f x) atTop (𝓝 0) := by
    refine squeeze_zero_norm' (a := fun t => (gn t⁻¹)⁻¹*∫ x, ‖f x‖) ?_ ?_
    --> ⊢ ∀ᶠ (n : ℝ) in atTop, ‖∫ (x : Space), Nn n R x * f x‖ ≤ (gn n⁻¹)⁻¹ * ∫ (x : Space), ‖f x‖
    · filter_upwards [eventually_gt_atTop 0] with t ht
      --> t : ℝ;  ht : 0 < t  ⊢ ‖∫ (x : Space), Nn t R x * f x‖ ≤ (gn t⁻¹)⁻¹ * ∫ (x : Space), ‖f x‖
      rw [← integral_const_mul]
      --> ⊢ ‖∫ (x : Space), Nn t R x * f x‖ ≤ ∫ (a : Space), (gn t⁻¹)⁻¹ * ‖f a‖
      refine norm_integral_le_of_norm_le (p.b.i.norm.const_mul _) (ae_of_all _ fun x => ?_)
      --> x : Space  ⊢ ‖Nn t R x * f x‖ ≤ (gn t⁻¹)⁻¹ * ‖f x‖
      rw [norm_mul, Real.norm_of_nonneg (Nn0 ht ..)]; gcongr
      --> ⊢ Nn t R x ≤ (gn t⁻¹)⁻¹
      exact mul_le_of_le_one_right (inv_pos.2 (gn0 (inv_pos.2 ht))).le (ga1 (by positivity) ..)
    --> ⊢ Tendsto (fun t => (gn t⁻¹)⁻¹ * ∫ (x : Space), ‖f x‖) atTop (𝓝 0)
    · have := tendsto_id.const_mul_atTop pi_pos
      --> this : Tendsto (fun x => π * id x) atTop atTop
      simpa only [gn, div_inv_eq_mul, zero_mul] using! (this.atTop_mul_atTop₀ (Real.tendsto_sqrt_atTop.comp this)).inv_tendsto_atTop.mul_const (∫ x, ‖f x‖)
  have L := (tendsto_finset_sum (range n) fun i _ => (((T (R i)).const_sub (∫ x, Nn (s i) (R i) x*f x))).const_mul (c i)).const_mul 2
  --> L : Tendsto (fun x => 2 * ∑ c_1 ∈ range n, c c_1 * ((∫ (x : Space), Nn (s c_1) (R c_1) x * f x) - ∫ (x_1 : Space), Nn x (R c_1) x_1 * f x_1)) atTop (𝓝 (2 * ∑ c_1 ∈ range n, c c_1 * ((∫ (x : Space), Nn (s c_1) (R c_1) x * f x) - 0)))
  have M := ((tendsto_finset_sum (range n) fun i _ => tendsto_finset_sum (range n) fun j _ => let K := KcT (qd (R i) (R j)); ((((K.comp (tad (s i))).const_sub (Kc (s i+s j) (qd (R i) (R j)))).sub (K.comp (tad (s j)))).add (K.comp (tendsto_id.atTop_add_atTop tendsto_id))).const_mul (c i*c j)).div_const (4*π*η)).const_add (η*∫ x, gq f' x)
  simp only [sub_zero, add_zero] at L M
  --> L : Tendsto … atTop (𝓝 (2 * ∑ x ∈ range n, c x * ∫ (x_1 : Space), Nn (s x) (R x) x_1 * f x_1))
  refine le_of_tendsto_of_tendsto L M ?_
  filter_upwards [eventually_gt_atTop 0, (range n).eventually_all.2 fun i _ => eventually_ge_atTop (s i)] with t ht k
  --> t : ℝ;  ht : 0 < t;  k : ∀ i ∈ range n, s i ≤ t  ⊢ (long)
  choose! P S G using fun i (a : i < n) => green (h i a) (k i (mem_range.2 a)) (R i)
  --> P : ℕ → Fin 3 → Space → ℝ;  S : ∀ i < n, Sm (fun x => Kc (s i) (qd x (R i)) - Kc t (qd x (R i))) (P i)
  --> G : ∀ i < n, ∀ (f : Space → ℝ) (f' : Fin 3 → Space → ℝ), Sm f f' → HI (fun x => ∑ d, P i d x * f' d x) (4 * π * ∫ (x : Space), (Nn (s i) (R i) x - Nn t (R i) x) * f x)
  --> ⊢ (long)
  have A i (a : i < n) := (G i a f f' p).cg (fun _ => rfl) (congrArg (4*π*·) ((((NnI (h i a) (R i)).mul p.b).h.sub ((NnI ht (R i)).mul p.b).h).cg (fun _ => sub_mul ..) rfl).e.symm)
  --> A : ∀ i < n, HI (fun x => ∑ d, P i d x * f' d x) (4 * π * ((∫ (x : Space), Nn (s i) (R i) x * f x) - ∫ (x : Space), Nn t (R i) x * f x))
  --> ⊢ (long)
  have B i (a : i < n) j (b : j < n) := (G i a _ _ (S j b)).cg (fun _ => rfl) (congrArg (4*π*·) (((((NnK (h i a) (h j b) (R i) (R j)).sub (NnK (h i a) ht (R i) (R j))).sub (NnK ht (h j b) (R i) (R j))).add (NnK ht ht (R i) (R j))).cg (fun _ => by ring) rfl).e.symm)
  --> B : ∀ i < n, ∀ j < n, HI (fun x => ∑ d, P i d x * P j d x) (4 * π * (Kc (s i + s j) (qd (R i) (R j)) - Kc (s i + t) (qd (R i) (R j)) - Kc (t + s j) (qd (R i) (R j)) + Kc (t + t) (qd (R i) (R j))))
  --> ⊢ (long)
  have := ((HI.sr fun i a => (A i a).k (c i/(4*π))).k 2).le ((p.q.h.k η).add ((HI.sr fun i a => HI.sr fun j b => (B i a j b).k (c i/(4*π)*(c j/(4*π)))).k η⁻¹)) fun x => by
    --> x : Space
    --> ⊢ 2 * ∑ i ∈ range n, c i / (4 * π) * ∑ d, P i d x * f' d x ≤ η * gq f' x + η⁻¹ * ∑ i ∈ range n, ∑ i_1 ∈ range n, c i / (4 * π) * (c i_1 / (4 * π)) * ∑ d, P i d x * P i_1 d x
    have := sum_le_sum (s := univ) fun d _ => two_mul_le_add_mul_sq (a := f' d x) (b := ∑ i ∈ range n, c i/(4*π)*P i d x) hη
    --> this : ∑ i, 2 * f' i x * ∑ i_1 ∈ range n, c i_1 / (4 * π) * P i_1 i x ≤ ∑ i, (η * f' i x ^ 2 + η⁻¹ * (∑ i_1 ∈ range n, c i_1 / (4 * π) * P i_1 i x) ^ 2)
    rw [sum_add_distrib, ← mul_sum, ← mul_sum] at this
    --> this : … ≤ η * ∑ i, f' i x ^ 2 + η⁻¹ * ∑ i, …
    refine le_trans (le_of_eq ?_) (this.trans_eq ?_)
    --> ⊢ … = ∑ i, 2 * f' i x * ∑ i_1 ∈ range n, c i_1 / (4 * π) * P i_1 i x
    · simp only [mul_sum, Fin.sum_univ_three, ← sum_add_distrib]; (scg); /-> x✝ : x✝¹ ∈ range n  ⊢ 2 * (c x✝¹ / (4 * π) * (P x✝¹ 0 x * f' 0 x + P x✝¹ 1 x * f' 1 x + P x✝¹ 2 x * f' 2 x)) = 2 * f' 0 x * (c x✝¹ / (4 * π) * P x✝¹ 0 x) + 2 * f' 1 x * (c x✝¹ / (4 * π) * P x✝¹ 1 x) + 2 * f' 2 x * (c x✝¹ / (4 * π) * P x✝¹ 2 x) -/ ring
    --> ⊢ η * ∑ i, f' i x ^ 2 + η⁻¹ * ∑ i, (∑ i_1 ∈ range n, c i_1 / (4 * π) * P i_1 i x) ^ 2 = …
    · congr 2; simp only [sq, sum_mul_sum, Fin.sum_univ_three, ← sum_add_distrib]; (scg); /-> x✝² : x✝³ ∈ range n;  x✝ : x✝¹ ∈ range n  ⊢ c x✝³ / (4 * π) * P x✝³ 0 x * (c x✝¹ / (4 * π) * P x✝¹ 0 x) + c x✝³ / (4 * π) * P x✝³ 1 x * (c x✝¹ / (4 * π) * P x✝¹ 1 x) + c x✝³ / (4 * π) * P x✝³ 2 x * (c x✝¹ / (4 * π) * P x✝¹ 2 x) = c x✝³ / (4 * π) * (c x✝¹ / (4 * π)) * (P x✝³ 0 x * P x✝¹ 0 x + P x✝³ 1 x * P x✝¹ 1 x + P x✝³ 2 x * P x✝¹ 2 x) -/ ring
  --> this : 2 * ∑ i ∈ range n, c i / (4 * π) * (4 * π * ((∫ (x : Space), Nn (s i) (R i) x * f x) - ∫ (x : Space), Nn t (R i) x * f x)) ≤ (η * ∫ (x : Space), gq f' x) + η⁻¹ * ∑ i ∈ range n, ∑ i_1 ∈ range n, c i / (4 * π) * (c i_1 / (4 * π)) * (4 * π * (Kc (s i + s i_1) (qd (R i) (R i_1)) - Kc (s i + t) (qd (R i) (R i_1)) - Kc (t + s i_1) (qd (R i) (R i_1)) + Kc (t + t) (qd (R i) (R i_1))))
  --> ⊢ (long)
  refine le_trans (le_of_eq ?_) (this.trans_eq ?_)
  --> ⊢ 2 * ∑ c_1 ∈ range n, c c_1 * ((∫ (x : Space), Nn (s c_1) (R c_1) x * f x) - ∫ (x : Space), Nn t (R c_1) x * f x) = 2 * ∑ i ∈ range n, c i / (4 * π) * (4 * π * ((∫ (x : Space), Nn (s i) (R i) x * f x) - ∫ (x : Space), Nn t (R i) x * f x))
  · congr 1; (scg); /-> x✝ : x✝¹ ∈ range n  ⊢ c x✝¹ * ((∫ (x : Space), Nn (s x✝¹) (R x✝¹) x * f x) - ∫ (x : Space), Nn t (R x✝¹) x * f x) = c x✝¹ / (4 * π) * (4 * π * ((∫ (x : Space), Nn (s x✝¹) (R x✝¹) x * f x) - ∫ (x : Space), Nn t (R x✝¹) x * f x)) -/ field_simp
  · congr 1; simp only [mul_sum, sum_div, Function.comp, id, add_comm t]; (scg); field_simp

lemma reg_le {r η : ℝ} (h : 0 ≤ r) (k : 0 < η) : r/(r^2+η) ≤ 1/r := by
  rcases h.eq_or_lt with rfl | h; /-> h : 0 ≤ 0  ⊢ 0 / (0 ^ 2 + η) ≤ 1 / 0 -/ simp
  --> h : 0 < r
  rw [div_le_div_iff₀ (by positivity) h]; /-> ⊢ r * r ≤ 1 * (r ^ 2 + η) -/ nlinarith
lemma reg {α : Type} [MeasureSpace α] {r f : α → ℝ} (m : Measurable r) (mf : Measurable f) (r0 : ∀ x, 0 ≤ r x) (i : Integrable fun x => 1/r x*f x) :
    (∀ n : ℕ, Integrable fun x => r x/(r x^2+1/(n+1))*f x) ∧ Tendsto (fun n : ℕ => ∫ x, r x/(r x^2+1/(n+1))*f x) atTop (𝓝 (∫ x, 1/r x*f x)) := by
  have b (n : ℕ) : ∀ᵐ x, ‖r x/(r x^2+1/(n+1))*f x‖ ≤ ‖1/r x*f x‖ := ae_of_all _ fun x => by
    --> n : ℕ;  x : α  ⊢ ‖r x / (r x ^ 2 + 1 / (↑n + 1)) * f x‖ ≤ ‖1 / r x * f x‖
    have := r0 x
    --> this : 0 ≤ r x
    rw [norm_mul, norm_mul]; gcongr; /-> ⊢ ‖r x / (r x ^ 2 + 1 / (↑n + 1))‖ ≤ ‖1 / r x‖ -/ exact abs_le_abs_of_nonneg (by positivity) (reg_le this (by positivity))
  have j n := i.mono (Measurable.aestronglyMeasurable (by fun_prop)) (b n)
  --> j : ∀ (n : ℕ), Integrable (fun a => r a / (r a ^ 2 + 1 / (↑n + 1)) * f a) volume
  refine ⟨j, tendsto_integral_of_dominated_convergence _ (fun n => (j n).1) i.norm b (ae_of_all _ fun x => .mul_const _ ?_)⟩
  --> x : α  ⊢ Tendsto (fun n => r x / (r x ^ 2 + 1 / (↑n + 1))) atTop (𝓝 (1 / r x))
  by_cases h : r x = 0; /-> h : r x = 0 -/ simp [h]
  --> h : ¬r x = 0
  rw [show 1/r x = r x/(r x^2+0) by rw [add_zero]; /-> ⊢ 1 / r x = r x / r x ^ 2 -/ field_simp]
  --> ⊢ Tendsto (fun n => r x / (r x ^ 2 + 1 / (↑n + 1))) atTop (𝓝 (r x / (r x ^ 2 + 0)))
  exact tendsto_const_nhds.div (tendsto_one_div_add_atTop_nhds_zero_nat.const_add _) (by simpa)
lemma nuc {f f' a w Z} {L : ℝ → ℝ} (p : Sm f f') (R) (ha : 0 ≤ a) (hw : 0 ≤ w) (hZ : 0 ≤ Z) (m : Antitone L) (b : Bd fun x => L (qd x R)) (h : ∀ r > 0, Z/r+w*a*exp (-a*r^2) ≤ L (r^2)+w*exp (-a*r^2)/(4*r^2)) :
    Z*∫ x, 1/‖x-R‖*f x^2 ≤ (∫ x, L (qd x R)*f x^2)+w*∫ x, ga a R x*gq f' x := by
  obtain ⟨i, t⟩ := reg (r := fun x : Space => ‖x-R‖) (by fun_prop) p.b.sq.b.m (fun _ => norm_nonneg _) (p.b.sq.coul R)
  --> i : ∀ (n : ℕ), Integrable (fun x => ‖x - R‖ / (‖x - R‖ ^ 2 + 1 / (↑n + 1)) * f x ^ 2) volume
  --> t : Tendsto (fun n => ∫ (x : Space), ‖x - R‖ / (‖x - R‖ ^ 2 + 1 / (↑n + 1)) * f x ^ 2) atTop (𝓝 (∫ (x : Space), 1 / ‖x - R‖ * f x ^ 2))
  refine le_of_tendsto' (t.const_mul Z) fun n => ?_
  --> n : ℕ  ⊢ Z * ∫ (x : Space), ‖x - R‖ / (‖x - R‖ ^ 2 + 1 / (↑n + 1)) * f x ^ 2 ≤ …
  have hη : (0:ℝ) < 1/(n+1) := by positivity
  specialize i n; generalize (1:ℝ)/(n+1) = η at *
  --> η : ℝ;  i : Integrable (fun x => ‖x - R‖ / (‖x - R‖ ^ 2 + η) * f x ^ 2) volume;  hη : 0 < η
  --> ⊢ Z * ∫ (x : Space), ‖x - R‖ / (‖x - R‖ ^ 2 + η) * f x ^ 2 ≤ …
  obtain ⟨z, z0, hz⟩ := hardy ha hη R p
  --> z : Space → ℝ;  z0 : HI z 0
  --> hz : ∀ (x : Space), ga a R x * (1 / (4 * (qd x R + η)) - a) * f x ^ 2 + z x ≤ ga a R x * gq f' x
  have := (((hI i).k Z).add (z0.k (w*exp (-a*η)))).le ((b.bi p.b.sq).h.add (((gaB ha R).bi p.q).h.k w)) fun x => by
    --> x : Space
    --> ⊢ Z * (‖x - R‖ / (‖x - R‖ ^ 2 + η) * f x ^ 2) + w * rexp (-a * η) * z x ≤ L (qd x R) * f x ^ 2 + w * (ga a R x * gq f' x)
    have P : 0 < qd x R+η := by linarith [qd0 x R]
    have h1 := h _ (Real.sqrt_pos.2 P)
    --> h1 : Z / √(qd x R + η) + w * a * rexp (-a * √(qd x R + η) ^ 2) ≤ L (√(qd x R + η) ^ 2) + w * rexp (-a * √(qd x R + η) ^ 2) / (4 * √(qd x R + η) ^ 2)
    rw [Real.sq_sqrt P.le, mul_add, exp_add, ← ga] at h1
    --> h1 : Z / √(qd x R + η) + w * a * (ga a R x * rexp (-a * η)) ≤ L (qd x R + η) + w * (ga a R x * rexp (-a * η)) / (4 * (qd x R + η))
    have h2 : ‖x-R‖/(‖x-R‖^2+η) ≤ 1/√(qd x R+η) := by
      rw [← Real.sqrt_div_self', qdn]; gcongr; /-> ⊢ ‖x - R‖ ≤ √(‖x - R‖ ^ 2 + η) -/ exact Real.le_sqrt_of_sq_le (by linarith)
    have h3 := m (le_add_of_nonneg_right hη.le (a := qd x R))
    --> h3 : L (qd x R + η) ≤ L (qd x R)
    have h4 : exp (-a*η) ≤ 1 := Real.exp_le_one_iff.2 (by nlinarith)
    have := ga0 a R x; have := gq0 f' x
    --> this✝ : 0 < ga a R x;  this : 0 ≤ gq f' x
    linear_combination f x^2*(h1+Z*h2+h3)+w*exp (-a*η)*hz x+w*ga a R x*gq f' x*h4
  --> this : (Z * ∫ (x : Space), ‖x - R‖ / (‖x - R‖ ^ 2 + η) * f x ^ 2) + w * rexp (-a * η) * 0 ≤ (∫ (x : Space), L (qd x R) * f x ^ 2) + w * ∫ (x : Space), ga a R x * gq f' x
  simpa using this
end
end
section
open MeasureTheory Finset Filter Topology
open Real (exp exp_pos exp_add exp_le_exp pi_pos)
open scoped Real
noncomputable section
open Function (update)
section
variable {α : Type} [MeasureSpace α] [SigmaFinite (volume : Measure α)] {n : ℕ}
lemma swp (i : Fin n) : MeasurePreserving fun z : (Fin n → α) × α => (update z.1 i z.2, z.1 i) := by
  have e := volume_preserving_piFinSuccAbove (fun _ : Fin (n+1) => α) 0
  --> e : MeasurePreserving (⇑(MeasurableEquiv.piFinSuccAbove (fun x => α) 0)) volume volume
  have p := (volume_measurePreserving_piCongrLeft (fun _ : Fin (n+1) => α) (Equiv.swap 0 i.succ)).symm
  --> p : MeasurePreserving (⇑(MeasurableEquiv.piCongrLeft (fun x => α) (Equiv.swap 0 i.succ)).symm) volume volume
  convert! Measure.measurePreserving_swap.comp (e.comp (p.comp (e.symm.comp Measure.measurePreserving_swap))) using 1
  --> ⊢ … = Prod.swap ∘ ⇑(MeasurableEquiv.piFinSuccAbove (fun x => α) 0) ∘ ⇑(MeasurableEquiv.piCongrLeft (fun x => α) (Equiv.swap 0 i.succ)).symm ∘ ⇑(MeasurableEquiv.piFinSuccAbove (fun x => α) 0).symm ∘ Prod.swap
  ext z j
  --> z : (Fin n → α) × α;  j : Fin n  ⊢ (update z.1 i z.2, z.1 i).1 j = ((Prod.swap ∘ …) z).1 j
  · by_cases h : j = i <;> simp [MeasurableEquiv.piCongrLeft, Fin.tail, Equiv.swap_apply_def, h]
  --> z : (Fin n → α) × α  ⊢ (update z.1 i z.2, z.1 i).2 = ((Prod.swap ∘ …) z).2
  · simp [MeasurableEquiv.piCongrLeft]
lemma HI.pr {β : Type} [MeasureSpace β] [SigmaFinite (volume : Measure β)] {f : α → ℝ} {h : β → ℝ} {a b} (p : HI f a) (q : HI h b) : HI (fun z : α × β => f z.1*h z.2) (a*b) :=
  ⟨p.i.mul_prod q.i, (integral_prod_mul f h).trans (by rw [p.e, q.e])⟩
lemma HI.fst {β : Type} [MeasureSpace β] [SigmaFinite (volume : Measure β)] {f : α × β → ℝ} {a} (p : HI f a) : HI (fun x => ∫ y, f (x,y)) a :=
  ⟨p.i.integral_prod_left, (integral_prod _ p.i).symm.trans p.e⟩
lemma HI.sl {F : (Fin n → α) → ℝ} {w : α → ℝ} {a b} (p : HI F a) (q : HI w b) (i) : HI (fun x : Fin n → α => w (x i)*∫ y, F (update x i y)) (a*b) :=
  ((p.pr q).mp (swp i)).fst.cg (fun x => by simp only [integral_mul_const]; ring) rfl
lemma HI.pair {F : α × α → ℝ} {Z : (Fin n → α) → ℝ} {w : α → ℝ} {a b} {i j : Fin n} (p : HI F a) (h : i ≠ j) (q : HI w 1) (z : HI (fun x : Fin n → α => w (x i)*w (x j)*Z x) b) (e : ∀ x y y', Z (update (update x i y) j y') = Z x) : HI (fun x : Fin n → α => F (x i,x j)*Z x) (b*a) := by
  have A := volume_preserving_prodAssoc (α₁ := Fin n → α) (β₁ := α) (γ₁ := α)
  --> A : MeasurePreserving (⇑MeasurableEquiv.prodAssoc) volume volume
  have s (i : Fin n) : MeasurePreserving fun z : (Fin n → α) × α × α => (update z.1 i z.2.1, z.2.2, z.1 i) :=
    ((MeasurePreserving.id volume).prod Measure.measurePreserving_swap).comp (A.comp (((swp i).prod (.id volume)).comp A.symm))
  refine (((z.pr p).mp (s j)).mp (s i)).fst.cg (fun x => ?_) rfl
  --> x : Fin n → α  ⊢ (long)
  exact (((q.pr q).k (F (x i,x j)*Z x)).cg (fun y => by simp [e, h, h.symm]; ring) (by ring)).e.symm
def BV (α : Type) [MeasureSpace α] : Submodule ℝ (α → ℝ) := ⟨⟨⟨{f | BI f}, BI.add⟩, BI.z⟩, fun a _ p => BI.k p a⟩
lemma bv (u : BV α) : BI u.1 := u.2
def ip (u v : BV α) := ∫ x, u.1 x*v.1 x
lemma ipH (u v : BV α) : HI (fun x => u.1 x*v.1 x) (ip u v) := ((bv u).mul (bv v)).h
lemma ipc (u v : BV α) : ip u v = ip v u := by simp only [ip, mul_comm]
lemma ip0 (u : BV α) : 0 ≤ ip u u := (ipH u u).pos fun _ => mul_self_nonneg _
@[simp] lemma ipar (u v w : BV α) : ip u (v+w) = ip u v+ip u w := (ipH _ _).eq ((ipH u v).add (ipH u w)) fun _ => mul_add ..
@[simp] lemma ipsr (u v w : BV α) : ip u (v-w) = ip u v-ip u w := (ipH _ _).eq ((ipH u v).sub (ipH u w)) fun _ => mul_sub ..
@[simp] lemma ipkr (u v : BV α) (a : ℝ) : ip u (a•v) = a*ip u v := (ipH _ _).eq ((ipH u v).k a) fun _ => mul_left_comm ..
@[simp] lemma ipSr {ι} (s : Finset ι) (u : BV α) (v : ι → BV α) : ip u (∑ i ∈ s, v i) = ∑ i ∈ s, ip u (v i) := (ipH _ _).eq (HI.sum s fun i _ => ipH u (v i)) (by simp [mul_sum])
@[simp] lemma ipal (u v w : BV α) : ip (v+w) u = ip v u+ip w u := by simp [ipc _ u]
@[simp] lemma ipsl (u v w : BV α) : ip (v-w) u = ip v u-ip w u := by simp [ipc _ u]
@[simp] lemma ipkl (u v : BV α) (a : ℝ) : ip (a•v) u = a*ip v u := by simp [ipc _ u]
@[simp] lemma ipSl {ι} (s : Finset ι) (u : BV α) (v : ι → BV α) : ip (∑ i ∈ s, v i) u = ∑ i ∈ s, ip (v i) u := by simp [ipc _ u]
lemma ipq (u v : BV α) (t : ℝ) : 0 ≤ ip u u*(t*t)+2*ip u v*t+ip v v := by
  have := ip0 (t•u+v); simp [ipc v u] at this; /-> this : 0 ≤ t * (t * ip u u + ip u v) + (t * ip u v + ip v v) -/ linarith
lemma ipcs (u v : BV α) : ip u v^2 ≤ ip u u*ip v v := by
  have := discrim_le_zero (ipq u v); unfold discrim at this; /-> this : (2 * ip u v) ^ 2 - 4 * ip u u * ip v v ≤ 0 -/ linarith
def ct (i : Fin n) (v : BV α) (f : BV (Fin n → α)) (x : Fin n → α) := ∫ y, v.1 y*f.1 (update x i y)
lemma ctH (i : Fin n) (v : BV α) (f : BV (Fin n → α)) (x) : HI (fun y => v.1 y*f.1 (update x i y)) (ct i v f x) :=
  ((((bv f).b.comp (measurable_update x (a := i))).bi (bv v)).cg fun _ => mul_comm ..).h
lemma ctB (i : Fin n) (v : BV α) (f : BV (Fin n → α)) : Bd (ct i v f) := by
  obtain ⟨C, h⟩ := (bv f).b.b
  --> C : ℝ;  h : ∀ (x : Fin n → α), |↑f x| ≤ C
  exact ⟨(((bv v).b.m.comp measurable_snd).mul ((bv f).b.m.comp measurable_update')).stronglyMeasurable.integral_prod_right'.measurable, _, fun x => norm_integral_le_of_norm_le (f := fun y => v.1 y*f.1 (update x i y)) ((bv v).i.norm.mul_const C) (ae_of_all _ fun y => by rw [norm_mul]; gcongr; /-> x : Fin n → α;  y : α  ⊢ ‖↑f (update x i y)‖ ≤ C -/ exact h _)⟩
lemma Bd.at {v : α → ℝ} (p : Bd v) (i : Fin n) : Bd fun x : Fin n → α => v (x i) := p.comp (measurable_pi_apply i)
def eo (i : Fin n) (u v : BV α) : Module.End ℝ (BV (Fin n → α)) where
  toFun f := ⟨fun x => u.1 (x i)*ct i v f x, ((bv u).b.at i).mul (ctB ..), by simpa [ct] using ((((bv v).b.at i).bi (bv f)).h.sl (bv u).h i).i⟩
  map_add' f h := by ext x; /-> x : Fin n → α  ⊢ ↑⟨fun x => ↑u (x i) * ct i v (f + h) x, ⋯⟩ x = ↑(⟨fun x => ↑u (x i) * ct i v f x, ⋯⟩ + ⟨fun x => ↑u (x i) * ct i v h x, ⋯⟩) x -/ exact ((ctH i v (f+h) x).k _).eq (((ctH i v f x).k (u.1 (x i))).add ((ctH i v h x).k (u.1 (x i)))) fun _ => by simp; /-> x✝ : α  ⊢ ↑u (x i) * (↑v x✝ * (↑f (update x i x✝) + ↑h (update x i x✝))) = ↑u (x i) * (↑v x✝ * ↑f (update x i x✝)) + ↑u (x i) * (↑v x✝ * ↑h (update x i x✝)) -/ ring
  map_smul' a f := by ext x; /-> x : Fin n → α  ⊢ ↑⟨fun x => ↑u (x i) * ct i v (a • f) x, ⋯⟩ x = ↑((RingHom.id ℝ) a • ⟨fun x => ↑u (x i) * ct i v f x, ⋯⟩) x -/ exact ((ctH i v (a•f) x).k _).eq (((ctH i v f x).k (u.1 (x i))).k a) fun _ => by simp; /-> x✝ : α  ⊢ ↑u (x i) * (↑v x✝ * (a * ↑f (update x i x✝))) = a * (↑u (x i) * (↑v x✝ * ↑f (update x i x✝))) -/ ring
variable (i j : Fin n) (u v u' v' : BV α) (f h : BV (Fin n → α))
lemma eoa (x) : (eo i u v f).1 x = u.1 (x i)*ct i v f x := rfl
@[simp] lemma ctu (x y) : ct i v f (update x i y) = ct i v f x := by simp [ct]
lemma eoH {w : α → ℝ} {b} (q : HI w b) : HI (fun x => w (x i)*(ct i u h x*ct i v f x)) (ip h (eo i u v f)*b) :=
  ((ipH _ _).sl q i).cg (fun x => congrArg _ (((ctH i u h x).k (ct i v f x)).cg (fun y => by simp [eoa]; ring) (by ring)).e.symm) rfl
lemma eoadj : ip (eo i u v f) h = ip f (eo i v u h) := by
  by_cases z : ip u u = 0
  --> z : ip u u = 0
  · have a := (eoH i u v f h (ipH u u))
    --> a : HI (fun x => ↑u (x i) * ↑u (x i) * (ct i u h x * ct i v f x)) (ip h ((eo i u v) f) * ip u u)
    have m : u.1 =ᵐ[volume] 0 := ((integral_eq_zero_iff_of_nonneg (fun x => mul_self_nonneg (u.1 x)) (ipH u u).i).1 z).mono (by simp)
    have c x : ct i u h x = 0 := integral_eq_zero_of_ae (m.mono fun y e => by simp [e])
    simp only [ip, eoa, c, mul_zero, integral_zero]
    --> ⊢ ∫ (x : Fin n → α), ↑u (x i) * ct i v f x * ↑h x = 0
    exact integral_eq_zero_of_ae (((Measure.tendsto_eval_ae_ae (μ := fun _ : Fin n => (volume : Measure α)) (i := i)).eventually m).mono fun x e => by simp_all)
  --> z : ¬ip u u = 0
  rw [ipc]; /-> ⊢ ip h ((eo i u v) f) = ip f ((eo i v u) h) -/ exact mul_right_cancel₀ z ((eoH i u v f h (ipH u u)).eq (eoH i v u h f (ipH u u)) fun _ => by ring)
lemma eoeo : eo i u v (eo i u' v' f) = ip v u' • eo i u v' f := by
  ext x; /-> x : Fin n → α  ⊢ ↑((eo i u v) ((eo i u' v') f)) x = ↑(ip v u' • (eo i u v') f) x -/ exact ((ctH i v (eo i u' v' f) x).k _).eq (((ipH v u').k (u.1 (x i)*ct i v' f x)).cg (fun _ => rfl) (mul_comm ..)) fun y => by simp [eoa]; /-> y : α  ⊢ ↑u (x i) * (↑v y * (↑u' y * ct i v' f x)) = ↑u (x i) * ct i v' f x * (↑v y * ↑u' y) -/ ring
def c2 (x : Fin n → α) := ∫ y, ∫ z, u.1 y*v.1 z*f.1 (update (update x i y) j z)
variable {i j}
lemma eo2 (e : i ≠ j) (x) : (eo i u v (eo j u' v' f)).1 x = u.1 (x i)*u'.1 (x j)*c2 i j v v' f x := by
  simp only [eoa, ct, c2, ← integral_const_mul, Function.update_of_ne e.symm]; (iterate 2 refine integral_congr_ae (ae_of_all _ fun _ => ?_)); /-> x✝¹ x✝ : α  ⊢ (fun a => ↑u (x i) * (↑v x✝¹ * (↑u' (x j) * (↑v' a * ↑f (update (update x i x✝¹) j a))))) x✝ = (fun a => ↑u (x i) * ↑u' (x j) * (↑v x✝¹ * ↑v' a * ↑f (update (update x i x✝¹) j a))) x✝ -/ ring
lemma c2c (e : i ≠ j) (x) : c2 i j u v f x = c2 j i v u f x := by
  rw [c2, integral_integral_swap]
  --> ⊢ ∫ (y : α) (x_1 : α), ↑u x_1 * ↑v y * ↑f (update (update x i x_1) j y) = c2 j i v u f x
  · simp only [c2, Function.update_comm e, mul_comm]
  --> ⊢ Integrable (Function.uncurry fun y z => ↑u y * ↑v z * ↑f (update (update x i y) j z)) (volume.prod volume)
  exact ((hI (((bv f).b.comp (t := fun z : α × α => update (update x i z.1) j z.2) (by fun_prop)).int ((bv u).h.pr (bv v).h).i)).cg (fun _ => mul_comm ..) rfl).i
lemma eoc (e : i ≠ j) : eo i u v (eo j u' v' f) = eo j u' v' (eo i u v f) := by
  ext x; rw [eo2 _ _ _ _ _ e, eo2 _ _ _ _ _ e.symm, c2c _ _ _ e]; /-> x : Fin n → α  ⊢ ↑u (x i) * ↑u' (x j) * c2 j i v' v f x = ↑u' (x j) * ↑u (x i) * c2 j i v' v f x -/ ring
def Anti (s : Finset (Fin n)) (f : BV (Fin n → α)) := ∀ i ∈ s, ∀ j ∈ s, i ≠ j → ∀ u v u' v' : BV α, eo i u v (eo j u' v' f)+eo i u v' (eo j u' v f) = 0
lemma anti {s : Finset (Fin n)} (p : ∀ i ∈ s, ∀ j ∈ s, i ≠ j → ∀ x, f.1 (x ∘ Equiv.swap i j) = -f.1 x) : Anti s f := by
  intro i a j b e u v u' v'; ext x
  --> i : Fin n;  a : i ∈ s;  j : Fin n;  b : j ∈ s;  e : i ≠ j;  u v u' v' : ↥(BV α);  x : Fin n → α
  --> ⊢ ↑((eo i u v) ((eo j u' v') f) + (eo i u v') ((eo j u' v) f)) x = ↑0 x
  have : c2 j i v' v f x = -c2 i j v' v f x := by
    simp only [c2, ← integral_neg, ← mul_neg, ← p i a j b e]; (iterate 2 refine integral_congr_ae (ae_of_all _ fun _ => ?_)); dsimp only; refine congrArg _ (congrArg _ (funext fun k => ?_))
    --> x✝¹ x✝ : α;  k : Fin n
    --> ⊢ update (update x j x✝¹) i x✝ k = (update (update x i x✝¹) j x✝ ∘ ⇑(Equiv.swap i j)) k
    simp only [Function.comp, Function.update_apply, Equiv.swap_apply_def]; /-> ⊢ (if k = i then x✝ else if k = j then x✝¹ else x k) = if (if k = i then j else if k = j then i else k) = j then x✝ else if (if k = i then j else if k = j then i else k) = i then x✝¹ else x (if k = i then j else if k = j then i else k) -/ grind
  simp [eo2 _ _ _ _ _ e, c2c v v' f e, this]
def Eo (s : Finset (Fin n)) (u v : BV α) := ∑ i ∈ s, eo i u v
variable {s t : Finset (Fin n)} {f}
lemma Eadj (f h) : ip (Eo s u v f) h = ip f (Eo s v u h) := by simp [Eo, eoadj]
lemma Ec (d : Disjoint s t) (f) : Eo s u v (Eo t u' v' f) = Eo t u' v' (Eo s u v f) := by
  simp only [Eo, LinearMap.sum_apply, map_sum]; rw [sum_comm]
  --> ⊢ ∑ y ∈ s, ∑ x ∈ t, (eo y u v) ((eo x u' v') f) = ∑ x ∈ s, ∑ d ∈ t, (eo d u' v') ((eo x u v) f)
  exact sum_congr rfl fun i a => sum_congr rfl fun j b => eoc _ _ _ _ _ (disjoint_iff_ne.1 d _ a _ b)
lemma Anti.E (p : Anti s f) (d : Disjoint s t) : Anti s (Eo t u v f) := by
  intro i a j b e x y z w
  --> i : Fin n;  a : i ∈ s;  j : Fin n;  b : j ∈ s;  e : i ≠ j;  x y z w : ↥(BV α)
  --> ⊢ (eo i x y) ((eo j z w) ((Eo t u v) f)) + (eo i x w) ((eo j z y) ((Eo t u v) f)) = 0
  have c i (a : i ∈ s) x y f : eo i x y (Eo t u v f) = Eo t u v (eo i x y f) := by
    have := Ec x y u v (d.mono_left (singleton_subset_iff.2 a)) f; /-> this : (Eo {i} x y) ((Eo t u v) f) = (Eo t u v) ((Eo {i} x y) f) -/ rwa [Eo, sum_singleton] at this
  simp only [c i a, c j b, ← map_add, p i a j b e, map_zero]
lemma Anti.sub {h} (p : Anti s f) (q : Anti s h) : Anti s (f-h) := by
  intro i a j b e x y z w; simp only [map_sub]; /-> i : Fin n;  a : i ∈ s;  j : Fin n;  b : j ∈ s;  e : i ≠ j;  x y z w : ↥(BV α)  ⊢ (eo i x y) ((eo j z w) f) - (eo i x y) ((eo j z w) h) + ((eo i x w) ((eo j z y) f) - (eo i x w) ((eo j z y) h)) = 0 -/ rw [sub_add_sub_comm, p i a j b e, q i a j b e, sub_self]
lemma Anti.x (p : Anti s f) : Eo s u v (Eo s u' v' f)+Eo s u v' (Eo s u' v f) = ip v u' • Eo s u v' f+ip v' u' • Eo s u v f := by
  simp only [Eo, LinearMap.sum_apply, map_sum, smul_sum, ← sum_add_distrib]
  --> ⊢ ∑ x ∈ s, ∑ x_1 ∈ s, ((eo x_1 u v) ((eo x u' v') f) + (eo x_1 u v') ((eo x u' v) f)) = ∑ x ∈ s, (ip v u' • (eo x u v') f + ip v' u' • (eo x u v) f)
  refine sum_congr rfl fun j b => ?_
  --> j : Fin n;  b : j ∈ s
  --> ⊢ ∑ x ∈ s, ((eo x u v) ((eo j u' v') f) + (eo x u v') ((eo j u' v) f)) = ip v u' • (eo j u v') f + ip v' u' • (eo j u v) f
  rw [sum_eq_single_of_mem j b fun i a e => p i a j b e .., eoeo, eoeo]
lemma Anti.id (p : Anti s f) : Eo s u u (Eo s u u f) = ip u u • Eo s u u f := by
  have := p.x u u u u; rw [← two_smul ℝ, ← two_smul ℝ] at this; /-> this : 2 • (Eo s u u) ((Eo s u u) f) = 2 • ip u u • (Eo s u u) f -/ exact smul_right_injective _ two_ne_zero this
lemma bes (e : Eo s u u (Eo s u u f) = ip u u • Eo s u u f) : 0 ≤ ip f (Eo s u u f) ∧ ip f (Eo s u u f) ≤ ip u u*ip f f := by
  have c := ipcs f (Eo s u u f); rw [Eadj, e, ipkr] at c
  --> c : ip f ((Eo s u u) f) ^ 2 ≤ ip f f * (ip u u * ip f ((Eo s u u) f))
  have := mul_nonneg (ip0 u) (ip0 f)
  --> this : 0 ≤ ip u u * ip f f
  constructor <;> by_contra! h <;> nlinarith
lemma Anti.nn (p : Anti s f) (n1 : ip u u = 1) (o : ip u v = 0) : ip (Eo s u v f) (Eo s u v f) ≤ ip v v*(ip f f-ip f (Eo s u u f)) := by
  have o' := (ipc v u).trans o
  --> o' : ip v u = 0
  have c f : Eo s v v (Eo s u u f) = Eo s u u (Eo s v v f) := by
    simp only [Eo, LinearMap.sum_apply, map_sum]; rw [sum_comm]
    --> ⊢ ∑ y ∈ s, ∑ x ∈ s, (eo y v v) ((eo x u u) f) = ∑ x ∈ s, ∑ d ∈ s, (eo d u u) ((eo x v v) f)
    refine sum_congr rfl fun i a => sum_congr rfl fun j b => ?_
    --> i : Fin n;  a : i ∈ s;  j : Fin n;  b : j ∈ s
    --> ⊢ (eo i v v) ((eo j u u) f) = (eo j u u) ((eo i v v) f)
    by_cases e : i = j; simp [e, eoeo, o, o']; /-> e : ¬i = j -/ exact eoc _ _ _ _ _ e
  have b := (bes (s := s) (f := f-Eo s u u f) v (by simp [c, p.id, smul_sub])).2
  --> b : ip (f - (Eo s u u) f) ((Eo s v v) (f - (Eo s u u) f)) ≤ ip v v * ip (f - (Eo s u u) f) (f - (Eo s u u) f)
  have x := congrArg (ip f) (p.x v u u v)
  --> x : ip f ((Eo s v u) ((Eo s u v) f) + (Eo s v v) ((Eo s u u) f)) = ip f (ip u u • (Eo s v v) f + ip v u • (Eo s v u) f)
  simp [Eadj, ← c, p.id, n1, o'] at b x ⊢
  --> b : ip f ((Eo s v v) f) ≤ ip v v * (ip f f - ip f ((Eo s u u) f)) + ip f ((Eo s v v) ((Eo s u u) f))
  --> x : ip f ((Eo s v u) ((Eo s u v) f)) + ip f ((Eo s v v) ((Eo s u u) f)) = ip f ((Eo s v v) f)
  --> ⊢ ip f ((Eo s v u) ((Eo s u v) f)) ≤ ip v v * (ip f f - ip f ((Eo s u u) f))
  linarith
lemma core1 (p : Anti s f) (q : Anti t f) (d : Disjoint s t) (n1 : ip u u = 1) (o : ip u v = 0) (f1 : ip f f = 1) {ε : ℝ} (he : 0 < ε) (a : ℝ) :
    a*ip f (Eo s u v f)-|a| *√(ip v v)*(1-ip f (Eo t u u f)) ≤ a*ip f (Eo s u v (Eo t u u f)) ∧
    -(ip v v*(ε+(1-ip f (Eo t u u f))/ε)) ≤ 2*ip f (Eo s u v (Eo t u v f)) := by
  have v0 := ip0 v
  --> v0 : 0 ≤ ip v v
  have B {h} (p : Anti s h) : ip (Eo s u v h) (Eo s u v h) ≤ ip v v*ip h h := by nlinarith [p.nn u v n1 o, (bes u (p.id u)).1]
  have H : ip (f-Eo t u u f) (f-Eo t u u f) = 1-ip f (Eo t u u f) := by simp [Eadj, q.id, n1, f1]
  have h0 := H ▸ ip0 (f-Eo t u u f)
  --> h0 : 0 ≤ 1 - ip f ((Eo t u u) f)
  have N := q.nn u v n1 o; rw [f1] at N
  --> N : ip ((Eo t u v) f) ((Eo t u v) f) ≤ ip v v * (1 - ip f ((Eo t u u) f))
  generalize 1-ip f (Eo t u u f) = z at *
  --> z : ℝ;  H : ip (f - (Eo t u u) f) (f - (Eo t u u) f) = z;  h0 : 0 ≤ z
  --> N : ip ((Eo t u v) f) ((Eo t u v) f) ≤ ip v v * z
  --> ⊢ a * ip f ((Eo s u v) f) - |a| * √(ip v v) * z ≤ … ∧ -(ip v v * (ε + z / ε)) ≤ …
  constructor
  --> ⊢ a * ip f ((Eo s u v) f) - |a| * √(ip v v) * z ≤ a * ip f ((Eo s u v) ((Eo t u u) f))
  · have c := (ipcs (f-Eo t u u f) _).trans (mul_le_mul_of_nonneg_left (B (p.sub (p.E u u d))) (ip0 _))
    --> c : ip (f - (Eo t u u) f) ((Eo s u v) (f - (Eo t u u) f)) ^ 2 ≤ ip (f - (Eo t u u) f) (f - (Eo t u u) f) * (ip v v * ip (f - (Eo t u u) f) (f - (Eo t u u) f))
    rw [H] at c
    --> c : ip (f - (Eo t u u) f) ((Eo s u v) (f - (Eo t u u) f)) ^ 2 ≤ z * (ip v v * z)
    have : ip (f-Eo t u u f) (Eo s u v (f-Eo t u u f)) = ip f (Eo s u v f)-ip f (Eo s u v (Eo t u u f)) := by simp [Eadj, ← Ec _ _ _ _ d, q.id, n1]
    rw [this] at c
    --> c : (ip f ((Eo s u v) f) - ip f ((Eo s u v) ((Eo t u u) f))) ^ 2 ≤ z * (ip v v * z)
    have := (abs_le_of_sq_le_sq' (a := a*(ip f (Eo s u v f)-ip f (Eo s u v (Eo t u u f)))) (b := |a| *√(ip v v)*z) (by simp only [mul_pow, sq_abs, Real.sq_sqrt v0]; linear_combination a^2*c) (by positivity)).2
    --> this : a * (ip f ((Eo s u v) f) - ip f ((Eo s u v) ((Eo t u u) f))) ≤ |a| * √(ip v v) * z
    linarith
  --> ⊢ -(ip v v * (ε + z / ε)) ≤ 2 * ip f ((Eo s u v) ((Eo t u v) f))
  · have c := ipcs f (Eo s u v (Eo t u v f)); rw [f1] at c
    --> c : ip f ((Eo s u v) ((Eo t u v) f)) ^ 2 ≤ 1 * ip ((Eo s u v) ((Eo t u v) f)) ((Eo s u v) ((Eo t u v) f))
    refine (abs_le_of_sq_le_sq' ?_ (by positivity)).1
    --> ⊢ (2 * ip f ((Eo s u v) ((Eo t u v) f))) ^ 2 ≤ (ip v v * (ε + z / ε)) ^ 2
    have e : ε*(z/ε) = z := by field_simp
    linear_combination 4*c+4*B (p.E u v d)+4*ip v v*N+sq_nonneg (ip v v*(ε-z/ε))-4*ip v v^2*e
lemma Elin (a : ℝ) (f) : Eo s u (a•v'+v) f = a•Eo s u v' f+Eo s u v f := by
  simp only [Eo, LinearMap.sum_apply, smul_sum, ← sum_add_distrib]; refine sum_congr rfl fun i _ => ?_
  --> i : Fin n;  x✝ : i ∈ s  ⊢ (eo i u (a • v' + v)) f = a • (eo i u v') f + (eo i u v) f
  ext x; /-> x : Fin n → α  ⊢ ↑((eo i u (a • v' + v)) f) x = ↑(a • (eo i u v') f + (eo i u v) f) x -/ exact ((ctH i (a•v'+v) f x).k _).eq ((((ctH i v' f x).k (u.1 (x i))).k a).add ((ctH i v f x).k (u.1 (x i)))) fun _ => by simp; /-> x✝ : α  ⊢ ↑u (x i) * ((a * ↑v' x✝ + ↑v x✝) * ↑f (update x i x✝)) = a * (↑u (x i) * (↑v' x✝ * ↑f (update x i x✝))) + ↑u (x i) * (↑v x✝ * ↑f (update x i x✝)) -/ ring
def ob (s t : Finset (Fin n)) (f : BV (Fin n → α)) (u v : BV α) := ip f (Eo s u v f)+ip f (Eo t u v f)
lemma core2 (p : Anti s f) (q : Anti t f) (d : Disjoint s t) (n1 : ip u u = 1) (f1 : ip f f = 1) {ε a b : ℝ} (he : 0 < ε) (ha : ip u v = a) (hb : ip v v-a^2 = b) :
    2*a^2*ip f (Eo s u u (Eo t u u f))+2*a*ob s t f u v-2*a^2*ob s t f u u-(2*|a| *√b+b/ε/2)*(2-ob s t f u u)-b*ε ≤ 2*ip f (Eo s u v (Eo t u v f)) := by
  obtain ⟨w, rfl⟩ : ∃ w, v = a•u+w := ⟨v-a•u, by simp⟩
  --> ⊢ … + 2 * a * ob s t f u (a • u + w) - 2 * a ^ 2 * ob s t f u u - … - b * ε ≤ 2 * ip f ((Eo s u (a • u + w)) ((Eo t u (a • u + w)) f))
  have o : ip u w = 0 := by simpa [n1] using ha
  have : b = ip w w := by simp [n1, o, ipc w u] at hb; /-> hb : a * a + ip w w - a ^ 2 = b -/ linarith
  subst this
  --> hb : ip (a • u + w) (a • u + w) - a ^ 2 = ip w w
  --> ⊢ … - (2 * |a| * √(ip w w) + ip w w / ε / 2) * (2 - ob s t f u u) - ip w w * ε ≤ …
  obtain ⟨A, B⟩ := core1 u w p q d n1 o f1 he a
  --> A : a * ip f ((Eo s u w) f) - |a| * √(ip w w) * (1 - ip f ((Eo t u u) f)) ≤ a * ip f ((Eo s u w) ((Eo t u u) f))
  --> B : -(ip w w * (ε + (1 - ip f ((Eo t u u) f)) / ε)) ≤ 2 * ip f ((Eo s u w) ((Eo t u w) f))
  obtain ⟨C, D⟩ := core1 u w q p d.symm n1 o f1 he a
  --> C : a * ip f ((Eo t u w) f) - |a| * √(ip w w) * (1 - ip f ((Eo s u u) f)) ≤ a * ip f ((Eo t u w) ((Eo s u u) f))
  --> D : -(ip w w * (ε + (1 - ip f ((Eo s u u) f)) / ε)) ≤ 2 * ip f ((Eo t u w) ((Eo s u w) f))
  rw [← Ec _ _ _ _ d] at C D
  --> C : a * ip f ((Eo t u w) f) - |a| * √(ip w w) * (1 - ip f ((Eo s u u) f)) ≤ a * ip f ((Eo s u u) ((Eo t u w) f))
  --> D : -(ip w w * (ε + (1 - ip f ((Eo s u u) f)) / ε)) ≤ 2 * ip f ((Eo s u w) ((Eo t u w) f))
  simp only [ob, Elin, map_add, map_smul, ipar, ipkr]
  --> ⊢ … + 2 * a * (a * ip f ((Eo s u u) f) + ip f ((Eo s u w) f) + (a * ip f ((Eo t u u) f) + ip f ((Eo t u w) f))) - 2 * a ^ 2 * (ip f ((Eo s u u) f) + ip f ((Eo t u u) f)) - … * (2 - (ip f ((Eo s u u) f) + ip f ((Eo t u u) f))) - ip w w * ε ≤ 2 * (a * (a * ip f ((Eo s u u) ((Eo t u u) f)) + ip f ((Eo s u w) ((Eo t u u) f))) + (a * ip f ((Eo s u u) ((Eo t u w) f)) + ip f ((Eo s u w) ((Eo t u w) f))))
  linear_combination 2*A+2*C+B/2+D/2
lemma core3 (p : Anti s f) (q : Anti t f) (d : Disjoint s t) (n1 : ip u u = 1) (f1 : ip f f = 1) : ob s t f u u-1 ≤ ip f (Eo s u u (Eo t u u f)) := by
  have := (bes u ((p.sub (p.E u u d)).id u)).2
  --> this : ip (f - (Eo t u u) f) ((Eo s u u) (f - (Eo t u u) f)) ≤ ip u u * ip (f - (Eo t u u) f) (f - (Eo t u u) f)
  simp [Eadj, ← Ec _ _ _ _ d, q.id, n1, f1] at this
  --> this : ip f ((Eo s u u) f) ≤ 1 - ip f ((Eo t u u) f) + ip f ((Eo s u u) ((Eo t u u) f))
  unfold ob; /-> ⊢ ip f ((Eo s u u) f) + ip f ((Eo t u u) f) - 1 ≤ ip f ((Eo s u u) ((Eo t u u) f)) -/ linarith
lemma core4 (f) (e : i ≠ j) (n1 : ip u u = 1) (m : ℕ) (g : ℕ → BV α) {k : α → α → ℝ} {κ} (k0 : ∀ x y, 0 < k x y) (H : HI (fun z : α × α => k z.1 z.2*(∑ l ∈ range m, (g l).1 z.1*(g l).1 z.2)^2) κ) :
    ∃ z, HI z (2*∑ l ∈ range m, ip f (eo i u (g l) (eo j u (g l) f))-ip f (eo i u u (eo j u u f))*κ) ∧ ∀ x, z x ≤ (k (x i) (x j))⁻¹*f.1 x^2 := by
  have A l := ipH (eo i (g l) u (eo j (g l) u f)) f
  --> A : ∀ (l : ℕ), HI (fun x => ↑((eo i (g l) u) ((eo j (g l) u) f)) x * ↑f x) (ip ((eo i (g l) u) ((eo j (g l) u) f)) f)
  have B := ipH (eo i u u (eo j u u f)) (eo i u u (eo j u u f))
  --> B : HI (fun x => ↑((eo i u u) ((eo j u u) f)) x * ↑((eo i u u) ((eo j u u) f)) x) (ip ((eo i u u) ((eo j u u) f)) ((eo i u u) ((eo j u u) f)))
  simp only [eo2 _ _ _ _ _ e, eoadj, ← eoc _ _ _ _ _ e, eoeo, n1, one_smul] at A B
  --> A : ∀ (l : ℕ), HI (fun x => ↑(g l) (x i) * ↑(g l) (x j) * c2 i j u u f x * ↑f x) (ip f ((eo i u (g l)) ((eo j u (g l)) f)))
  --> B : HI (fun x => ↑u (x i) * ↑u (x j) * c2 i j u u f x * (↑u (x i) * ↑u (x j) * c2 i j u u f x)) (ip f ((eo i u u) ((eo j u u) f)))
  have C := H.pair (Z := fun x => c2 i j u u f x^2) e (n1 ▸ ipH u u) (B.cg (fun _ => by ring) rfl) fun x y z => by simp [c2, Function.update_comm e.symm]
  --> C : HI (fun x => k (x i, x j).1 (x i, x j).2 * (∑ l ∈ range m, ↑(g l) (x i, x j).1 * ↑(g l) (x i, x j).2) ^ 2 * c2 i j u u f x ^ 2) (ip f ((eo i u u) ((eo j u u) f)) * κ)
  refine ⟨_, ((HI.sr fun l _ => A l).k 2).sub C, fun x => ?_⟩
  --> x : Fin n → α
  --> ⊢ 2 * ∑ i_1 ∈ range m, ↑(g i_1) (x i) * ↑(g i_1) (x j) * c2 i j u u f x * ↑f x - k (x i, x j).1 (x i, x j).2 * (∑ l ∈ range m, ↑(g l) (x i, x j).1 * ↑(g l) (x i, x j).2) ^ 2 * c2 i j u u f x ^ 2 ≤ (k (x i) (x j))⁻¹ * ↑f x ^ 2
  simp only [← sum_mul]
  --> ⊢ 2 * ((∑ i_1 ∈ range m, ↑(g i_1) (x i) * ↑(g i_1) (x j)) * c2 i j u u f x * ↑f x) - k (x i) (x j) * (∑ i_1 ∈ range m, ↑(g i_1) (x i) * ↑(g i_1) (x j)) ^ 2 * c2 i j u u f x ^ 2 ≤ (k (x i) (x j))⁻¹ * ↑f x ^ 2
  linear_combination two_mul_le_add_mul_sq (a := (∑ l ∈ range m, (g l).1 (x i)*(g l).1 (x j))*c2 i j u u f x) (b := f.1 x) (k0 (x i) (x j))
lemma tens (n1 : ip u u = 1) (f h) : ip (f-eo i u u h) (f-eo i u u h) ≤ ip f f-ip f (eo i u u f)+ip (f-h) (f-h) := by
  have := ip0 (f-h-eo i u u (f-h))
  --> this : 0 ≤ ip (f - h - (eo i u u) (f - h)) (f - h - (eo i u u) (f - h))
  have e := eoadj i u u f h; rw [ipc] at e
  --> e : ip h ((eo i u u) f) = ip f ((eo i u u) h)
  simp [eoadj, eoeo, n1, ipc h f, e] at this ⊢; /-> this : ip f h ≤ ip f f - ip f h - (ip f ((eo i u u) f) - ip f ((eo i u u) h)) + (ip f ((eo i u u) h) - ip h ((eo i u u) h)) + ip h h  ⊢ ip f f ≤ ip f f - ip f ((eo i u u) f) + (ip f f - ip f h - (ip f h - ip h h)) + (ip f ((eo i u u) h) - ip h ((eo i u u) h)) + ip f ((eo i u u) h) -/ linarith
end

lemma poinc {a f f'} (ha : 0 < a) (R) (p : Sm f f') : ∫ x, ga a R x*f x^2 ≤ (∫ x, ga a R x*f x)^2/gn a+1/(2*a)*∫ x, ga a R x*gq f' x := by
  obtain ⟨c, c0, hc⟩ : ∃ c : ℝ, 0 < c ∧ c^2*√(π/a) = 1 := ⟨√(√(π/a))⁻¹, by positivity, by rw [Real.sq_sqrt (by positivity)]; /-> ⊢ (√(π / a))⁻¹ * √(π / a) = 1 -/ field_simp⟩
  obtain ⟨u, hu⟩ : ∃ u : BV ℝ, ∀ x, u.1 x*u.1 x = c^2*exp (-a*x^2) :=
    ⟨⟨fun x => c*exp (-(a/2)*x^2), BI.k ⟨⟨by fun_prop, 1, fun x => by simp; positivity⟩, integrable_exp_neg_mul_sq (half_pos ha)⟩ c⟩, fun x => by dsimp only; rw [mul_mul_mul_comm, ← exp_add]; /-> x : ℝ  ⊢ c * c * rexp (-(a / 2) * x ^ 2 + -(a / 2) * x ^ 2) = c ^ 2 * rexp (-a * x ^ 2) -/ ring_nf⟩
  have n1 : ip u u = 1 := by simp only [ip, hu, integral_const_mul, integral_gaussian, hc]
  have W : HI _ 1 := n1 ▸ ipH u u
  --> W : HI (fun x => ↑u x * ↑u x) 1
  let T (x : Fin 3 → ℝ) : Space := WithLp.toLp 2 x+R
  have mT : MeasurePreserving T := (measurePreserving_add_right volume R).comp (PiLp.volume_preserving_toLp _)
  let U : BV (Fin 3 → ℝ) := ⟨fun x => ∏ i, u.1 (x i), Bd.prod fun i _ => (bv u).b.at i, (HI.pi fun _ => (bv u).h).i⟩
  have hU x : U.1 x*U.1 x = c^6*ga a R (T x) := by
    simp only [U, ← prod_mul_distrib, hu]; simp [gap, T, Fin.prod_univ_three]; /-> ⊢ c ^ 2 * rexp (-(a * x 0 ^ 2)) * (c ^ 2 * rexp (-(a * x 1 ^ 2))) * (c ^ 2 * rexp (-(a * x 2 ^ 2))) = c ^ 6 * (rexp (-(a * x 0 ^ 2)) * rexp (-(a * x 1 ^ 2)) * rexp (-(a * x 2 ^ 2))) -/ ring
  let F : BV (Fin 3 → ℝ) := ⟨fun x => f (T x)*U.1 x, (p.b.b.comp mT.measurable).bi (bv U)⟩
  have tr {h} (b : BI h) : HI (fun x => U.1 x*U.1 x*h (T x)) (c^6*∫ x, ga a R x*h x) := ((((gaI ha R).mul b).h.mp mT).k _).cg (fun x => by rw [hU]; ring) rfl
  have one i : ip F F-ip F (eo i u u F) ≤ 1/(2*a)*(c^6*∫ x, ga a R x*f' i x^2) := by
    have := ((((ipH F F).sl W i).sub (eoH i u u F F W)).k (2*a)).le ((tr (p.d i).sq).sl W i) fun x => by
      --> x : Fin 3 → ℝ
      --> ⊢ 2 * a * ((↑u (x i) * ↑u (x i) * ∫ (y : ℝ), ↑F (update x i y) * ↑F (update x i y)) - ↑u (x i) * ↑u (x i) * (ct i u F x * ct i u F x)) ≤ ↑u (x i) * ↑u (x i) * ∫ (y : ℝ), ↑U (update x i y) * ↑U (update x i y) * f' i (T (update x i y)) ^ 2
      obtain ⟨r, hr⟩ : ∃ r, ∀ y, U.1 (update x i y) = u.1 y*r := ⟨∏ j ∈ univ \ {i}, u.1 (x j), fun y => by simp only [U, Function.apply_update (fun _ => u.1), prod_update_of_mem (mem_univ i)]⟩
      have m := mT.measurable.comp (measurable_update x (a := i))
      --> m : Measurable (T ∘ update x i)
      have b := p.b.b.comp m; have b' := (p.d i).b.comp m
      --> b : Bd fun x_1 => f ((T ∘ update x i) x_1);  b' : Bd fun x_1 => f' i ((T ∘ update x i) x_1)
      simp only [Function.comp] at b b'
      --> b : Bd fun x_1 => f (T (update x i x_1));  b' : Bd fun x_1 => f' i (T (update x i x_1))
      have l y : HasDerivAt (fun y => f (T (update x i y))) (f' i (T (update x i y))) y := by
        have := HasDerivAt.comp_sub_const y y (by rw [sub_self]; /-> ⊢ HasDerivAt ?m.898 ?m.899 0 -/ exact p.l i (T (update x i y)))
        --> this : HasDerivAt (fun x_1 => f (T (update x i y) + (x_1 - y) • ev i)) (f' i (T (update x i y))) y
        convert! this using 3; ext j; by_cases e : j = i <;> simp [T, ev, e]; /-> j : Fin 3;  e : j = i  ⊢ x✝ + R.ofLp i = y + R.ofLp i + (x✝ - y) -/ ring
      set z := f (T (update x i 0))
      have P := poi1 ha (b.add (Bd.c (-z))) b' (fun y => (l y).add_const _) (by simp [z])
      --> P : 0 ≤ ∫ (x_1 : ℝ), (f' i (T (update x i x_1)) * f' i (T (update x i x_1)) + -2 * a * ((f (T (update x i x_1)) + -z) * (f (T (update x i x_1)) + -z))) * rexp (-a * x_1 ^ 2)
      have b2 := (bv F).b.comp (measurable_update x (a := i))
      --> b2 : Bd fun x_1 => ↑F (update x i x_1)
      have I1 : BI fun y => F.1 (update x i y) := ((b.bi (bv u)).k r).cg fun y => by simp only [F, hr]; /-> y : ℝ  ⊢ f (T (update x i y)) * (↑u y * r) = r * (f (T (update x i y)) * ↑u y) -/ ring
      have I2 : BI fun y => U.1 (update x i y)*U.1 (update x i y)*f' i (T (update x i y))^2 := ((b'.bi (bv u)).k r).sq.cg fun y => by simp only [hr]; /-> y : ℝ  ⊢ ↑u y * r * (↑u y * r) * f' i (T (update x i y)) ^ 2 = (r * (f' i (T (update x i y)) * ↑u y)) ^ 2 -/ ring
      have Q := mul_nonneg (sq_nonneg (r*c)) P
      --> Q : 0 ≤ (r * c) ^ 2 * ∫ (x_1 : ℝ), (f' i (T (update x i x_1)) * f' i (T (update x i x_1)) + -2 * a * ((f (T (update x i x_1)) + -z) * (f (T (update x i x_1)) + -z))) * rexp (-a * x_1 ^ 2)
      rw [← integral_const_mul, ((I2.h.sub ((((I1.mul I1).h.sub ((ctH i u F x).k (2*z*r))).add (W.k ((z*r)^2))).k (2*a))).cg (fun y => by simp only [F, hr]; linear_combination -r^2*(f' i (T (update x i y))^2-2*a*(f (T (update x i y))-z)^2)*hu y) rfl).e] at Q
      --> Q : 0 ≤ (∫ (x_1 : ℝ), ↑U (update x i x_1) * ↑U (update x i x_1) * f' i (T (update x i x_1)) ^ 2) - 2 * a * ((∫ (x_1 : ℝ), ↑F (update x i x_1) * ↑F (update x i x_1)) - 2 * z * r * ct i u F x + (z * r) ^ 2 * 1)
      linear_combination u.1 (x i)^2*(Q+2*a*sq_nonneg (ct i u F x-z*r))
    --> this : 2 * a * (ip F F * 1 - ip F ((eo i u u) F) * 1) ≤ (c ^ 6 * ∫ (x : Space), ga a R x * f' i x ^ 2) * 1
    rw [one_div, le_inv_mul_iff₀ (by positivity)]; /-> ⊢ 2 * a * (ip F F - ip F ((eo i u u) F)) ≤ c ^ 6 * ∫ (x : Space), ga a R x * f' i x ^ 2 -/ linarith
  obtain ⟨k, hk⟩ : ∃ k : ℝ, eo 0 u u (eo 1 u u (eo 2 u u F)) = k•U := by
    have e (x : Fin 3 → ℝ) a b c : update (update (update x 0 a) 1 b) 2 c = ![a,b,c] := by ext j; /-> j : Fin 3  ⊢ update (update (update x 0 a) 1 b) 2 c j = ![a, b, c] j -/ fin_cases j <;> simp
    refine ⟨∫ a, ∫ b, ∫ c, u.1 a*u.1 b*u.1 c*F.1 ![a,b,c], ?_⟩
    --> ⊢ (eo 0 u u) ((eo 1 u u) ((eo 2 u u) F)) = (∫ (a : ℝ) (b : ℝ) (c : ℝ), ↑u a * ↑u b * ↑u c * ↑F ![a, b, c]) • U
    ext x; rw [show ∀ k : ℝ, (k•U).1 x = U.1 x*k from fun k => mul_comm ..]
    --> x : Fin 3 → ℝ
    --> ⊢ ↑((eo 0 u u) ((eo 1 u u) ((eo 2 u u) F))) x = ↑U x * ∫ (a : ℝ) (b : ℝ) (c : ℝ), ↑u a * ↑u b * ↑u c * ↑F ![a, b, c]
    simp only [eoa, ct, e, ← integral_const_mul]
    --> ⊢ ∫ (a : ℝ) (a_1 : ℝ) (a_2 : ℝ), ↑u (x 0) * (↑u a * (↑u (update x 0 a 1) * (↑u a_1 * (↑u (update (update x 0 a) 1 a_1 2) * (↑u a_2 * ↑F ![a, a_1, a_2]))))) = ∫ (a : ℝ) (a_1 : ℝ) (a_2 : ℝ), ↑U x * (↑u a * ↑u a_1 * ↑u a_2 * ↑F ![a, a_1, a_2])
    iterate 3 refine integral_congr_ae (ae_of_all _ fun _ => ?_)
    --> ⊢ (fun a => ↑u (x 0) * (↑u x✝² * (↑u (update x 0 x✝² 1) * (↑u x✝¹ * (↑u (update (update x 0 x✝²) 1 x✝¹ 2) * (↑u a * ↑F ![x✝², x✝¹, a])))))) x✝ = (fun a => ↑U x * (↑u x✝² * ↑u x✝¹ * ↑u a * ↑F ![x✝², x✝¹, a])) x✝
    simp [U, Fin.prod_univ_three]; /-> ⊢ ↑u (x 0) * (↑u x✝² * (↑u (x 1) * (↑u x✝¹ * (↑u (x 2) * (↑u x✝ * ↑F ![x✝², x✝¹, x✝]))))) = ↑u (x 0) * ↑u (x 1) * ↑u (x 2) * (↑u x✝² * ↑u x✝¹ * ↑u x✝ * ↑F ![x✝², x✝¹, x✝]) -/ ring
  have t0 := tens (i := 0) u n1 F (eo 1 u u (eo 2 u u F))
  --> t0 : ip (F - (eo 0 u u) ((eo 1 u u) ((eo 2 u u) F))) (F - (eo 0 u u) ((eo 1 u u) ((eo 2 u u) F))) ≤ ip F F - ip F ((eo 0 u u) F) + ip (F - (eo 1 u u) ((eo 2 u u) F)) (F - (eo 1 u u) ((eo 2 u u) F))
  have t1 := tens (i := 1) u n1 F (eo 2 u u F)
  --> t1 : ip (F - (eo 1 u u) ((eo 2 u u) F)) (F - (eo 1 u u) ((eo 2 u u) F)) ≤ ip F F - ip F ((eo 1 u u) F) + ip (F - (eo 2 u u) F) (F - (eo 2 u u) F)
  have t2 := tens (i := 2) u n1 F F
  --> t2 : ip (F - (eo 2 u u) F) (F - (eo 2 u u) F) ≤ ip F F - ip F ((eo 2 u u) F) + ip (F - F) (F - F)
  rw [ipsl _ F F, sub_self] at t2
  --> t2 : ip (F - (eo 2 u u) F) (F - (eo 2 u u) F) ≤ ip F F - ip F ((eo 2 u u) F) + 0
  have UU : ip U U = 1 := ((HI.pi fun _ : Fin 3 => W).cg (fun x => prod_mul_distrib.symm) (by simp)).e
  have G := UU.symm.trans ((ipH U U).eq (((gaH ha R).mp mT).k (c^6)) hU)
  --> G : 1 = c ^ 6 * gn a
  have e1 := (ipH F F).eq (tr p.b.sq) fun x => by simp only [F]; /-> x : Fin 3 → ℝ  ⊢ f (T x) * ↑U x * (f (T x) * ↑U x) = ↑U x * ↑U x * f (T x) ^ 2 -/ ring
  --> e1 : ip F F = c ^ 6 * ∫ (x : Space), ga a R x * f x ^ 2
  have e2 := (ipH F U).eq (tr p.b) fun x => by simp only [F]; /-> x : Fin 3 → ℝ  ⊢ f (T x) * ↑U x * ↑U x = ↑U x * ↑U x * f (T x) -/ ring
  --> e2 : ip F U = c ^ 6 * ∫ (x : Space), ga a R x * f x
  have e3 := ((gaI ha R).mul p.q).h.eq (HI.su fun d => ((gaI ha R).mul (p.d d).sq).h) fun x => mul_sum ..
  --> e3 : ∫ (x : Space), ga a R x * gq f' x = ∑ i, ∫ (x : Space), ga a R x * f' i x ^ 2
  have e4 : ip F F-ip F U^2 ≤ ip (F-k•U) (F-k•U) := by simp [UU, ipc U F]; /-> ⊢ ip F F ≤ ip F F - k * ip F U - k * (ip F U - k) + ip F U ^ 2 -/ nlinarith [sq_nonneg (k-ip F U)]
  rw [hk] at t0; rw [e2] at e4
  --> t0 : ip (F - k • U) (F - k • U) ≤ …
  --> e4 : ip F F - (c ^ 6 * ∫ (x : Space), ga a R x * f x) ^ 2 ≤ ip (F - k • U) (F - k • U)
  rw [e3, Fin.sum_univ_three, eq_inv_of_mul_eq_one_right G.symm, div_inv_eq_mul]
  --> ⊢ ∫ (x : Space), ga a R x * f x ^ 2 ≤ (∫ (x : Space), ga a R x * f x) ^ 2 * c ^ 6 + 1 / (2 * a) * (((∫ (x : Space), ga a R x * f' 0 x ^ 2) + ∫ (x : Space), ga a R x * f' 1 x ^ 2) + ∫ (x : Space), ga a R x * f' 2 x ^ 2)
  refine le_of_mul_le_mul_left ?_ (pow_pos c0 6)
  --> ⊢ c ^ 6 * ∫ (x : Space), ga a R x * f x ^ 2 ≤ c ^ 6 * (… + …)
  linarith [one 0, one 1, one 2]
end
end
section
open MeasureTheory Finset Filter Topology
open Real (exp exp_pos exp_add exp_le_exp pi_pos)
open scoped Real
noncomputable section
open Numerics hiding nuc gam pq
def p3 (x y z : ℝ) : Space := !₂[x,y,z]
@[simp] lemma p30 (x y z) : p3 x y z 0 = x := rfl
@[simp] lemma p31 (x y z) : p3 x y z 1 = y := rfl
@[simp] lemma p32 (x y z) : p3 x y z 2 = z := rfl
def pt (c : ℕ → ℝ) := p3 (c 0) (c 1) (c 2)
@[simp] lemma pt0 (c) : pt c 0 = c 0 := rfl
@[simp] lemma pt1 (c) : pt c 1 = c 1 := rfl
@[simp] lemma pt2 (c) : pt c 2 = c 2 := rfl
lemma sext {x y : Space} (a : x 0 = y 0) (b : x 1 = y 1) (c : x 2 = y 2) : x = y := by ext i; fin_cases i <;> assumption
lemma qn (x y : Space) : qd x y = nq (x 0-y 0) (x 1-y 1) (x 2-y 2) := by simp only [qd, nq, sq]
lemma qpt (a b : ℕ → ℝ) : nq (a 0-b 0) (a 1-b 1) (a 2-b 2) = qd (pt a) (pt b) := (qn (pt a) (pt b)).symm
lemma cpt (a b) (c d : ℕ → ℝ) : cen a b (pt c) (pt d) = pt fun i => (a*c i+b*d i)/(a+b) := sext rfl rfl rfl
lemma volg : vol = gn := rfl
lemma boy (b n q) : b^(2*n+1)*boys n (q*b*b) = In 0 b n q := by
  have := intervalIntegral.mul_integral_comp_mul_left (a := 0) (b := 1) (c := b) (f := fun t => t^(2*n)*exp (-q*t^2))
  --> this : b * ∫ (x : ℝ) in 0..1, (b * x) ^ (2 * n) * rexp (-q * (b * x) ^ 2) = ∫ (x : ℝ) in b * 0..b * 1, x ^ (2 * n) * rexp (-q * x ^ 2)
  rw [mul_zero, mul_one] at this
  --> this : … = ∫ (x : ℝ) in 0..b, x ^ (2 * n) * rexp (-q * x ^ 2)
  rw [In, ← this, boys]; simp only [← intervalIntegral.integral_const_mul]; congr 1; ext t; /-> t : ℝ  ⊢ b ^ (2 * n + 1) * (t ^ (2 * n) * rexp (-(q * b * b) * t ^ 2)) = b * ((b * t) ^ (2 * n) * rexp (-q * (b * t) ^ 2)) -/ ring_nf
lemma I0e (b q) : I0 b q = In 0 b 0 q := by
  unfold I0; dsimp only; split_ifs with h
  --> h : 12345e-14 < q  ⊢ erf (b * √q) / (√q * cK) = In 0 b 0 q
  · have q0 : 0 < q := by linarith
    have := intervalIntegral.mul_integral_comp_mul_right (a := 0) (b := b) (c := √q) (f := fun t => exp (-t^2))
    --> this : √q * ∫ (x : ℝ) in 0..b, rexp (-(x * √q) ^ 2) = ∫ (x : ℝ) in 0 * √q..b * √q, rexp (-x ^ 2)
    rw [zero_mul] at this
    --> this : √q * ∫ (x : ℝ) in 0..b, rexp (-(x * √q) ^ 2) = ∫ (x : ℝ) in 0..b * √q, rexp (-x ^ 2)
    simp only [erf, ← this, In, cK, mul_pow, Real.sq_sqrt q0.le, mul_zero, pow_zero, one_mul, neg_mul, mul_comm q]; generalize intervalIntegral (E := ℝ) _ _ _ _ = z; /-> z : ℝ  ⊢ 2 / √π * (√q * z) / (√q * (2 / √π)) = z -/ field_simp
  --> h : ¬12345e-14 < q  ⊢ b * boys 0 (q * b * b) = In 0 b 0 q
  · simpa using boy b 0 q
lemma KKe : KK = Kc := by ext s q; /-> s q : ℝ  ⊢ KK s q = Kc s q -/ simp [KK, Kc, I0e, cK]
lemma nxte (n b q) : nxt n b q (exp (-q*b^2)) (In 0 b n q) = In 0 b (n+1) q := by
  unfold nxt; split_ifs with h
  --> h : 12345e-14 < q
  --> ⊢ ((2 * ↑n + 1) * In 0 b n q - b ^ (2 * n + 1) * rexp (-q * b ^ 2)) / (2 * q) = In 0 b (n + 1) q
  · have := InR 0 b n q; rw [zero_pow (by omega)] at this; rw [div_eq_iff (by linarith)]; /-> this : (2 * ↑n + 1) * In 0 b n q - 2 * q * In 0 b (n + 1) q = b ^ (2 * n + 1) * rexp (-q * b ^ 2) - 0 * rexp (-q * 0 ^ 2)  ⊢ (2 * ↑n + 1) * In 0 b n q - b ^ (2 * n + 1) * rexp (-q * b ^ 2) = In 0 b (n + 1) q * (2 * q) -/ linarith
  --> h : ¬12345e-14 < q  ⊢ b ^ (2 * (n + 1) + 1) * boys (n + 1) (q * b * b) = In 0 b (n + 1) q
  · exact boy ..
def pg (k : ℕ) := ga (pa k) (pt (pc k))
def GS (v : ℕ) (x : Space) := ∑ l ∈ range (ln v), co v l*pg (ix v l) x
def RN (A : ℕ) := pt (Numerics.nuc A)
def VC (v l : ℕ) := pt (pc (ix v l))
def Ph (m : ℕ) (s : ℝ) (x : Space) := ∑ l ∈ range m, co 15 l*Kc (s+1/va 15 l) (qd x (VC 15 l))
lemma grid (r : ℕ → ℝ) (n) {x} (a : r 0 ≤ x) (b : x < r n) : ∃ i < n, r i ≤ x ∧ x < r (i+1) := by
  induction n with
  | zero => linarith
  | succ n ih =>
    rcases lt_or_ge x (r n) with h | h
    · obtain ⟨i, a, b⟩ := ih h; exact ⟨i, by omega, b⟩
    · exact ⟨n, by omega, h, b⟩
lemma tay0 {y M : ℝ} (a : 0 ≤ M) (b : y ≤ M) : |exp y-(1+y+y^2/2)| ≤ exp M*|y|^3/6 := by
  by_cases h : 0 = y; /-> h : 0 = y -/ simp [← h]
  --> h : ¬0 = y
  obtain ⟨z, hz, e⟩ := taylor_mean_remainder_lagrange_iteratedDeriv (f := exp) (n := 2) h Real.contDiff_exp.contDiffOn
  --> z : ℝ;  hz : z ∈ Set.uIoo 0 y
  --> e : rexp y - taylorWithinEval rexp 2 (Set.uIcc 0 y) 0 y = iteratedDeriv (2 + 1) rexp z * (y - 0) ^ (2 + 1) / ↑(2 + 1).factorial
  have d n := iteratedDerivWithin_eq_iteratedDeriv (n := n) (uniqueDiffOn_uIcc h) Real.contDiff_exp.contDiffAt Set.left_mem_uIcc
  --> d : ∀ (n : ℕ), iteratedDerivWithin n rexp (Set.uIcc 0 y) 0 = iteratedDeriv n rexp 0
  simp only [taylor_within_apply, d, iteratedDeriv_eq_iterate, Real.iter_deriv_exp] at e
  --> e : rexp y - ∑ x ∈ range (2 + 1), ((↑x.factorial)⁻¹ * (y - 0) ^ x) • rexp 0 = rexp z * (y - 0) ^ (2 + 1) / ↑(2 + 1).factorial
  norm_num [sum_range_succ, Nat.factorial] at e
  --> e : rexp y - (1 + y + 1 / 2 * y ^ 2) = rexp z * y ^ 3 / 6
  rw [show exp y-(1+y+y^2/2) = exp z*y^3/6 by linarith, abs_div, abs_mul, abs_pow, Real.abs_exp, abs_of_pos (a := (6:ℝ)) (by norm_num)]
  --> ⊢ rexp z * |y| ^ 3 / 6 ≤ rexp M * |y| ^ 3 / 6
  gcongr; /-> ⊢ z ≤ M -/ exact hz.2.le.trans (max_le a b)
lemma tay1 {a q Q w : ℝ} (h : 0 ≤ a) (b : w ≤ q) (c : w ≤ Q) : |exp (-a*q)-(exp (-a*Q)-a*exp (-a*Q)*(q-Q)+a^2*exp (-a*Q)*((q-Q)^2/2))| ≤ a^3*exp (-a*w)*(|q-Q|^3/6) := by
  have := mul_le_mul_of_nonneg_left (tay0 (y := -a*(q-Q)) (M := a*(Q-w)) (by nlinarith) (by nlinarith)) (abs_nonneg (exp (-a*Q)))
  --> this : |rexp (-a * Q)| * |rexp (-a * (q - Q)) - (1 + -a * (q - Q) + (-a * (q - Q)) ^ 2 / 2)| ≤ |rexp (-a * Q)| * (rexp (a * (Q - w)) * |-a * (q - Q)| ^ 3 / 6)
  rw [← abs_mul, Real.abs_exp, abs_mul (-a), abs_neg, abs_of_nonneg h] at this
  --> this : |rexp (-a * Q) * (rexp (-a * (q - Q)) - …)| ≤ rexp (-a * Q) * (rexp (a * (Q - w)) * (a * |q - Q|) ^ 3 / 6)
  rw [show -a*q = -a*Q+ -a*(q-Q) by ring, show -a*w = -a*Q+a*(Q-w) by ring, exp_add, exp_add]
  --> ⊢ |rexp (-a * Q) * rexp (-a * (q - Q)) - …| ≤ a ^ 3 * (rexp (-a * Q) * rexp (a * (Q - w))) * (|q - Q| ^ 3 / 6)
  exact le_trans (le_of_eq (congrArg _ (by ring))) (this.trans_eq (by ring))
lemma tay2 {a q Q w : ℝ} (h : 0 ≤ a) (b : w ≤ q) (c : w ≤ Q) : |In 0 a 0 q-(In 0 a 0 Q-In 0 a 1 Q*(q-Q)+In 0 a 2 Q*((q-Q)^2/2))| ≤ exp (a^2*(Q-w))*In 0 a 3 Q*(|q-Q|^3/6) := by
  simp only [In, ← intervalIntegral.integral_const_mul, ← intervalIntegral.integral_mul_const]
  --> ⊢ |(∫ (t : ℝ) in 0..a, t ^ (2 * 0) * rexp (-q * t ^ 2)) - (((∫ (t : ℝ) in 0..a, t ^ (2 * 0) * rexp (-Q * t ^ 2)) - ∫ (x : ℝ) in 0..a, x ^ (2 * 1) * rexp (-Q * x ^ 2) * (q - Q)) + ∫ (x : ℝ) in 0..a, x ^ (2 * 2) * rexp (-Q * x ^ 2) * ((q - Q) ^ 2 / 2))| ≤ ∫ (x : ℝ) in 0..a, rexp (a ^ 2 * (Q - w)) * (x ^ (2 * 3) * rexp (-Q * x ^ 2)) * (|q - Q| ^ 3 / 6)
  rw [← intervalIntegral.integral_sub (by ii) (by ii), ← intervalIntegral.integral_add (by ii) (by ii), ← intervalIntegral.integral_sub (by ii) (by ii), ← Real.norm_eq_abs]
  --> ⊢ ‖∫ (x : ℝ) in 0..a, x ^ (2 * 0) * rexp (-q * x ^ 2) - (x ^ (2 * 0) * rexp (-Q * x ^ 2) - … + …)‖ ≤ …
  refine intervalIntegral.norm_integral_le_of_norm_le h (ae_of_all _ fun t ht => ?_) (by ii)
  --> t : ℝ;  ht : t ∈ Set.Ioc 0 a
  --> ⊢ ‖t ^ (2 * 0) * rexp (-q * t ^ 2) - (t ^ (2 * 0) * rexp (-Q * t ^ 2) - t ^ (2 * 1) * rexp (-Q * t ^ 2) * (q - Q) + t ^ (2 * 2) * rexp (-Q * t ^ 2) * ((q - Q) ^ 2 / 2))‖ ≤ rexp (a ^ 2 * (Q - w)) * (t ^ (2 * 3) * rexp (-Q * t ^ 2)) * (|q - Q| ^ 3 / 6)
  refine le_trans (le_of_eq (congrArg abs (by ring_nf))) ((tay1 (sq_nonneg t) b c).trans ?_)
  --> ⊢ (t ^ 2) ^ 3 * rexp (-t ^ 2 * w) * (|q - Q| ^ 3 / 6) ≤ …
  rw [mul_left_comm (exp _), ← exp_add, pow_mul]; gcongr _ * exp ?_ * _
  --> ⊢ -t ^ 2 * w ≤ a ^ 2 * (Q - w) + -Q * t ^ 2
  nlinarith [pow_le_pow_left₀ ht.1.le ht.2 2]
lemma am {u a : ℝ} (h : |u| ≤ a) (d : ℝ) : |d*u| ≤ |d| *a := by rw [abs_mul]; /-> ⊢ |d| * |u| ≤ |d| * a -/ gcongr
lemma am2 {u a v b : ℝ} (h : |u| ≤ a) (k : |v| ≤ b) (d : ℝ) : |d*u*v| ≤ |d| *a*b := (am k _).trans (mul_le_mul_of_nonneg_right (am h d) ((abs_nonneg _).trans k))
lemma qmle {u v w a b c : ℝ} (A : |u| ≤ a) (B : |v| ≤ b) (C : |w| ≤ c) (x y z) : qmin x y z a b c ≤ nq (x+u) (y+v) (z+w) := by
  have {u a : ℝ} (h : |u| ≤ a) (x) : max (|x|-a) 0*max (|x|-a) 0 ≤ (x+u)*(x+u) := by
    rw [← abs_mul_abs_self (x+u)]; refine mul_self_le_mul_self (le_max_right ..) (max_le ?_ (abs_nonneg _))
    --> ⊢ |x| - a ≤ |x + u|
    have := abs_sub (x+u) u; simp at this; /-> this : |x| ≤ |x + u| + |u| -/ linarith
  unfold qmin nq; /-> ⊢ max (|x| - a) 0 * max (|x| - a) 0 + max (|y| - b) 0 * max (|y| - b) 0 + max (|z| - c) 0 * max (|z| - c) 0 ≤ (x + u) * (x + u) + (y + v) * (y + v) + (z + w) * (z + w) -/ linarith [this A x, this B y, this C z]
def Ty (f f0 f1 f2 f3 D : ℝ) := 0 ≤ f3 ∧ |f-(f0-f1*D+f2*(D^2/2))| ≤ f3*(|D|^3/6)
lemma Ty.k {f f0 f1 f2 f3 D} (h : Ty f f0 f1 f2 f3 D) (c) {g g0 g1 g2} (e : g = c*f) (e0 : g0 = c*f0) (e1 : g1 = c*f1) (e2 : g2 = c*f2) : Ty g g0 g1 g2 (|c| *f3) D :=
  ⟨mul_nonneg (abs_nonneg _) h.1, le_trans (le_of_eq (congrArg _ (by subst_vars; ring))) ((am h.2 c).trans_eq (by ring))⟩
lemma cell0 {u v w a b c : ℝ} (A : |u| ≤ a) (B : |v| ≤ b) (C : |w| ≤ c) (T : ℕ) (f f0 f1 f2 f3 x y z : ℕ → ℝ)
    (h : ∀ k < T, Ty (f k) (f0 k) (f1 k) (f2 k) (f3 k) (nq (x k+u) (y k+v) (z k+w)-nq (x k) (y k) (z k))) :
    let H := nq a b c; let E k := 2*(|x k| *a+|y k| *b+|z k| *c); let gr (x : ℕ → ℝ) := ∑ k ∈ range T, f1 k*x k; let he (x y : ℕ → ℝ) := ∑ k ∈ range T, f2 k*x k*y k; let t := ∑ k ∈ range T, f1 k
    ∑ k ∈ range T, (f0 k-(f3 k*(E k+H)^3/6+|f2 k| *(H*(E k+H/2))))-2*(|gr x| *a+|gr y| *b+|gr z| *c)-(|2*he x x-t| *a*a+|2*he y y-t| *b*b+|2*he z z-t| *c*c)-4*(|he x y| *a*b+|he x z| *a*c+|he y z| *b*c) ≤ ∑ k ∈ range T, f k := by
  intro H E gr he t
  --> H : ℝ;  E : ℕ → ℝ;  gr : (ℕ → ℝ) → ℝ;  he : (ℕ → ℝ) → (ℕ → ℝ) → ℝ;  t : ℝ
  --> ⊢ ∑ k ∈ range T, (f0 k - (f3 k * (E k + H) ^ 3 / 6 + |f2 k| * (H * (E k + H / 2)))) - 2 * (|gr x| * a + |gr y| * b + |gr z| * c) - (|2 * he x x - t| * a * a + |2 * he y y - t| * b * b + |2 * he z z - t| * c * c) - 4 * (|he x y| * a * b + |he x z| * a * c + |he y z| * b * c) ≤ ∑ k ∈ range T, f k
  have hH : |nq u v w| ≤ H := (abs_add_three ..).trans (by have := add_le_add_three (am2 A A 1) (am2 B B 1) (am2 C C 1); /-> this : |1 * u * u| + |1 * v * v| + |1 * w * w| ≤ |1| * a * a + |1| * b * b + |1| * c * c  ⊢ |u * u| + |v * v| + |w * w| ≤ H -/ simpa [H, nq] using this)
  have : ∑ k ∈ range T, (f0 k-(f3 k*(E k+H)^3/6+|f2 k| *(H*(E k+H/2))))-2*(gr x*u+gr y*v+gr z*w)+((2*he x x-t)*u*u+(2*he y y-t)*v*v+(2*he z z-t)*w*w)+4*(he x y*u*v+he x z*u*w+he y z*v*w) ≤ ∑ k ∈ range T, f k := by
    simp only [gr, he, t, mul_sum, sum_mul, ← sum_add_distrib, ← sum_sub_distrib]
    refine srl fun k hk => ?_
    --> k : ℕ;  hk : k < T
    --> ⊢ f0 k - … - 2 * (f1 k * x k * u + f1 k * y k * v + f1 k * z k * w) + ((2 * (f2 k * x k * x k) - f1 k) * u * u + (2 * (f2 k * y k * y k) - f1 k) * v * v + (2 * (f2 k * z k * z k) - f1 k) * w * w) + 4 * (f2 k * x k * y k * u * v + f2 k * x k * z k * u * w + f2 k * y k * z k * v * w) ≤ f k
    obtain ⟨p, q⟩ := h k hk
    --> p : 0 ≤ f3 k
    --> q : |f k - (f0 k - f1 k * (nq (x k + u) (y k + v) (z k + w) - nq (x k) (y k) (z k)) + f2 k * ((nq (x k + u) (y k + v) (z k + w) - nq (x k) (y k) (z k)) ^ 2 / 2))| ≤ f3 k * (|nq (x k + u) (y k + v) (z k + w) - nq (x k) (y k) (z k)| ^ 3 / 6)
    have hE : |2*(x k*u+y k*v+z k*w)| ≤ E k := by
      rw [abs_mul, abs_two]; /-> ⊢ 2 * |x k * u + y k * v + z k * w| ≤ E k -/ exact mul_le_mul_of_nonneg_left ((abs_add_three ..).trans (add_le_add_three (am A _) (am B _) (am C _))) zero_le_two
    rw [show nq (x k+u) (y k+v) (z k+w)-nq (x k) (y k) (z k) = 2*(x k*u+y k*v+z k*w)+nq u v w by unfold nq; ring] at q
    --> q : |f k - (f0 k - f1 k * (2 * (x k * u + y k * v + z k * w) + nq u v w) + f2 k * ((2 * (x k * u + y k * v + z k * w) + nq u v w) ^ 2 / 2))| ≤ f3 k * (|2 * (x k * u + y k * v + z k * w) + nq u v w| ^ 3 / 6)
    have r := mul_le_mul_of_nonneg_left (pow_le_pow_left₀ (abs_nonneg _) ((abs_add_le _ _).trans (add_le_add hE hH)) 3) p
    --> r : f3 k * |2 * (x k * u + y k * v + z k * w) + nq u v w| ^ 3 ≤ f3 k * (E k + H) ^ 3
    have := neg_le_of_abs_le q; have := neg_le_of_abs_le (am2 hH hE (f2 k)); have := neg_le_of_abs_le (am2 hH hH (f2 k))
    --> this✝¹ : -(f3 k * (|2 * (x k * u + y k * v + z k * w) + nq u v w| ^ 3 / 6)) ≤ f k - (f0 k - f1 k * (2 * (x k * u + y k * v + z k * w) + nq u v w) + f2 k * ((2 * (x k * u + y k * v + z k * w) + nq u v w) ^ 2 / 2))
    --> this✝ : -(|f2 k| * H * E k) ≤ f2 k * nq u v w * (2 * (x k * u + y k * v + z k * w))
    --> this : -(|f2 k| * H * H) ≤ f2 k * nq u v w * nq u v w
    simp only [nq] at *; linarith
  linarith [le_of_abs_le (am A (gr x)), le_of_abs_le (am B (gr y)), le_of_abs_le (am C (gr z)), neg_le_of_abs_le (am2 A A (2*he x x-t)), neg_le_of_abs_le (am2 B B (2*he y y-t)), neg_le_of_abs_le (am2 C C (2*he z z-t)), neg_le_of_abs_le (am2 A B (he x y)), neg_le_of_abs_le (am2 A C (he x z)), neg_le_of_abs_le (am2 B C (he y z))]
def Box (X : Space) (x y z a b c : ℝ) := |X 0-x| ≤ a ∧ |X 1-y| ≤ b ∧ |X 2-z| ≤ c
def TB (X : Space) (i j k : ℕ) := Box X ((brk i+brk (i+1))/2) ((brk j+brk (j+1))/2) ((brk k+brk (k+1))/2) ((brk (i+1)-brk i)/2) ((brk (j+1)-brk j)/2) ((brk (k+1)-brk k)/2)
def Sok (X : Space) (s : ℝ) := 0 < s ∧ ∀ A < 3, qd X (RN A) ≤ cR A^2 → cs A ≤ s
def Good (v : ℕ) (X : Space) := ∃ s, Sok X s ∧ 0 ≤ GS v X+if v = 16 then Ph (ln 15) s X-Kc (s+s) 0/2 else 0
lemma Box.q {X x y z a b c} (h : Box X x y z a b c) (r : ℕ → ℝ) : qmin (x-r 0) (y-r 1) (z-r 2) a b c ≤ qd X (pt r) := by
  simpa [qn] using qmle h.1 h.2.1 h.2.2 (x-r 0) (y-r 1) (z-r 2)
variable (F : Facts)
include F
lemma va0 {v l} (a : v < 52) (b : l < ln v) : 0 ≤ va v l := (F.pool v a l b).2.1
lemma GSB {v} (a : v < 52) : Bd (GS v) := Bd.sum fun l h => (gaB (va0 F a (mem_range.1 h)) _).k _
lemma GS1 (x) : GS 28 x = 1 := by
  obtain ⟨a, b, c, _⟩ := F.one; unfold va at b; /-> a : ln 28 = 1;  b : pa (ix 28 0) = 0;  c : co 28 0 = 1;  right✝ : ∀ l < ln 15, 0 < va 15 l -/ simp [GS, a, pg, b, c, ga]
lemma GSd {v} (a : v < 52) (x) : GS v x = ∑ k ∈ range NP, dn v k*pg k x := by
  simp only [dn, sum_mul]; rw [sum_comm]; /-> ⊢ GS v x = ∑ y ∈ range (ln v), ∑ x_1 ∈ range NP, (if ix v y = x_1 then co v y else 0) * pg x_1 x -/ exact src fun l h => by simp [(F.pool v a l h).1]
lemma cell1 {X x y z a b c v} (hv : ∀ l < ln v, 0 ≤ va v l) (h : Box X x y z a b c) (m s) : cell v m s x y z a b c ≤ Ph m s X+GS v X := by
  have h0 : Box (p3 x y z) x y z a b c := by simp [Box, (abs_nonneg _).trans h.1, (abs_nonneg _).trans h.2.1, (abs_nonneg _).trans h.2.2]
  unfold cell; extract_lets -underBinder +onlyGivenNames T H id d Q be ee J0 J1 J2 f0 f1 f2 f3 rem gr he t
  --> T : ℕ;  H : ℝ;  id : ℕ → ℕ;  d : ℕ → ℕ → ℝ;  Q be ee J0 J1 J2 f0 f1 f2 : ℕ → ℝ;  f3 : ℕ → ℝ → ℝ
  --> rem gr : ℕ → ℝ;  he : ℕ → ℕ → ℝ;  t : ℝ
  --> ⊢ ∑ k ∈ range T, (f0 k - rem k) - 2 * (|gr 0| * a + |gr 1| * b + |gr 2| * c) - (|2 * he 0 0 - t| * a * a + |2 * he 1 1 - t| * b * b + |2 * he 2 2 - t| * c * c) - 4 * (|he 0 1| * a * b + |he 0 2| * a * c + |he 1 2| * b * c) ≤ Ph m s X + GS v X
  refine (cell0 h.1 h.2.1 h.2.2 T (fun k => if k < m then co 15 k*Kc (s+1/va 15 k) (qd X (VC 15 k)) else co v (k-m)*pg (ix v (k-m)) X) f0 f1 f2 (fun k => f3 k (qmin (d k 0) (d k 1) (d k 2) a b c)) (d · 0) (d · 1) (d · 2) fun k hk => ?_).trans_eq ?_
  --> k : ℕ;  hk : k < T
  --> ⊢ Ty (if k < m then co 15 k * Kc (s + 1 / va 15 k) (qd X (VC 15 k)) else co v (k - m) * pg (ix v (k - m)) X) (f0 k) (f1 k) (f2 k) (f3 k (qmin (d k 0) (d k 1) (d k 2) a b c)) (nq (d k 0 + (X.ofLp 0 - x)) (d k 1 + (X.ofLp 1 - y)) (d k 2 + (X.ofLp 2 - z)) - nq (d k 0) (d k 1) (d k 2))
  · have A : qmin (d k 0) (d k 1) (d k 2) a b c ≤ _ := h.q (pc (id k))
    --> A : qmin (d k 0) (d k 1) (d k 2) a b c ≤ qd X (pt (pc (id k)))
    have B : qmin (d k 0) (d k 1) (d k 2) a b c ≤ Q k := (h0.q (pc (id k))).trans_eq (qn ..)
    rw [show nq (d k 0+(X 0-x)) (d k 1+(X 1-y)) (d k 2+(X 2-z)) = qd X (pt (pc (id k))) by simp [d, sel, qn]]
    --> ⊢ Ty … (f0 k) (f1 k) (f2 k) … (qd X (pt (pc (id k))) - nq (d k 0) (d k 1) (d k 2))
    by_cases e : k < m <;> simp only [f3, f2, f1, f0, e, if_true, if_false]
    --> e : k < m
    --> ⊢ Ty (co 15 k * …) (co 15 k * cK * J0 k) (co 15 k * cK * J1 k) (co 15 k * cK * J2 k) (|co 15 k * cK| * (rexp (be k ^ 2 * (Q k - qmin (d k 0) (d k 1) (d k 2) a b c)) * nxt 2 (be k) (Q k) (ee k) (J2 k))) …
    · simp only [J2, J1, J0, ee, I0e, nxte]
      --> ⊢ Ty … (co 15 k * cK * In 0 (be k) 0 (Q k)) (co 15 k * cK * In 0 (be k) (0 + 1) (Q k)) (co 15 k * cK * In 0 (be k) (1 + 1) (Q k)) (|co 15 k * cK| * (… * In 0 (be k) (2 + 1) (Q k))) …
      have b0 : 0 ≤ be k := by simp only [be]; /-> ⊢ 0 ≤ 1 / √(s + 1 / va 15 k) -/ positivity
      exact Ty.k ⟨mul_nonneg (exp_pos _).le (In0 b0 ..), tay2 b0 A B⟩ _ (by simp [Kc, cK, be, id, e, VC, mul_assoc]) rfl rfl rfl
    --> e : ¬k < m
    --> ⊢ Ty (co v (k - m) * pg (ix v (k - m)) X) (co v (k - m) * rexp (-pa (id k) * Q k)) (pa (id k) * (co v (k - m) * rexp (-pa (id k) * Q k))) (pa (id k) * (pa (id k) * (co v (k - m) * rexp (-pa (id k) * Q k)))) (|co v (k - m)| * (pa (id k) ^ 3 * rexp (-pa (id k) * qmin (d k 0) (d k 1) (d k 2) a b c))) …
    · have b0 : 0 ≤ pa (id k) := by simp only [id, e, if_false]; /-> ⊢ 0 ≤ pa (ix v (k - m)) -/ exact hv _ (by omega)
      exact Ty.k ⟨by positivity, tay1 b0 A B⟩ _ (by simp [pg, ga, id, e]) rfl (by ring) (by ring)
  --> ⊢ (∑ k ∈ range T, if k < m then co 15 k * Kc (s + 1 / va 15 k) (qd X (VC 15 k)) else co v (k - m) * pg (ix v (k - m)) X) = Ph m s X + GS v X
  · rw [sum_range_add]; /-> ⊢ ((∑ x ∈ range m, if x < m then co 15 x * Kc (s + 1 / va 15 x) (qd X (VC 15 x)) else co v (x - m) * pg (ix v (x - m)) X) + ∑ x ∈ range (ln v), if m + x < m then co 15 (m + x) * Kc (s + 1 / va 15 (m + x)) (qd X (VC 15 (m + x))) else co v (m + x - m) * pg (ix v (m + x - m)) X) = Ph m s X + GS v X -/ exact congrArg₂ _ (src fun k h => if_pos h) (src fun k _ => by simp)
lemma ok1 {X v} (hv : ∀ l < ln v, 0 ≤ va v l) (n) : ∀ x y z a b c, ok n v x y z a b c ≠ 0 → Box X x y z a b c → Good v X := by
  induction n with
  --> ⊢ ∀ (x y z a b c : ℝ), ok 0 v x y z a b c ≠ 0 → Box X x y z a b c → Good v X
  | zero => intro x y z a b c h; rw [ok] at h; simp at h
  | succ n ih =>
    --> ih : ∀ (x y z a b c : ℝ), ok n v x y z a b c ≠ 0 → Box X x y z a b c → Good v X
    --> ⊢ ∀ (x y z a b c : ℝ), ok (n + 1) v x y z a b c ≠ 0 → Box X x y z a b c → Good v X
    intro x y z a b c h B
    --> x y z a b c : ℝ;  h : ok (n + 1) v x y z a b c ≠ 0;  B : Box X x y z a b c
    rw [ok, if_neg (by omega), Nat.add_sub_cancel] at h
    --> h : (if 0 < leaf v x y z a b c then 1 else if b ≤ a ∧ c ≤ a then if ok n v (x - a / 2) y z (a / 2) b c = 0 then 0 else ok n v (x + a / 2) y z (a / 2) b c else if c ≤ b then if ok n v x (y - b / 2) z a (b / 2) c = 0 then 0 else ok n v x (y + b / 2) z a (b / 2) c else if ok n v x y (z - c / 2) a b (c / 2) = 0 then 0 else ok n v x y (z + c / 2) a b (c / 2)) ≠ 0
    have sp {X x a : ℝ} (h : |X-x| ≤ a) : |X-(x-a/2)| ≤ a/2 ∨ |X-(x+a/2)| ≤ a/2 := by simp only [abs_le] at *; /-> h : -a ≤ X - x ∧ X - x ≤ a  ⊢ -(a / 2) ≤ X - (x - a / 2) ∧ X - (x - a / 2) ≤ a / 2 ∨ -(a / 2) ≤ X - (x + a / 2) ∧ X - (x + a / 2) ≤ a / 2 -/ grind
    by_cases l : 0 < leaf v x y z a b c
    --> l : 0 < leaf v x y z a b c
    · refine ⟨swid x y z a b c, ⟨lt_max_of_lt_left (lt_max_of_lt_left (by norm_num)), fun A hA q => ?_⟩, ?_⟩
      --> A : ℕ;  hA : A < 3;  q : qd X (RN A) ≤ cR A ^ 2  ⊢ cs A ≤ swid x y z a b c
      · have := (B.q _).trans q
        --> this : qmin (x - Numerics.nuc A 0) (y - Numerics.nuc A 1) (z - Numerics.nuc A 2) a b c ≤ cR A ^ 2
        refine le_max_of_le_right ?_
        --> ⊢ cs A ≤ max ((fun A => if qmin (x - Numerics.nuc A 0) (y - Numerics.nuc A 1) (z - Numerics.nuc A 2) a b c ≤ cR A ^ 2 then cs A else 0) 0) (max ((fun A => if qmin (x - Numerics.nuc A 0) (y - Numerics.nuc A 1) (z - Numerics.nuc A 2) a b c ≤ cR A ^ 2 then cs A else 0) 1) ((fun A => if qmin (x - Numerics.nuc A 0) (y - Numerics.nuc A 1) (z - Numerics.nuc A 2) a b c ≤ cR A ^ 2 then cs A else 0) 2))
        interval_cases A <;> simp [this]
      --> ⊢ 0 ≤ GS v X + if v = 16 then Ph (ln 15) (swid x y z a b c) X - Kc (swid x y z a b c + swid x y z a b c) 0 / 2 else 0
      · have C m := cell1 F hv B m (swid x y z a b c)
        --> C : ∀ (m : ℕ), cell v m (swid x y z a b c) x y z a b c ≤ Ph m (swid x y z a b c) X + GS v X
        simp only [leaf, cK] at l; rw [Kcz]; split_ifs at l ⊢
        --> h✝ : v = 16
        --> l : 0 < cell v (ln 15) (swid x y z a b c) x y z a b c - 2 / √π / √(swid x y z a b c + swid x y z a b c) / 2
        --> ⊢ 0 ≤ GS v X + (Ph (ln 15) (swid x y z a b c) X - 2 / √π / √(swid x y z a b c + swid x y z a b c) / 2)
        · linarith [C (ln 15)]
        --> h✝ : ¬v = 16;  l : 0 < cell v 0 (swid x y z a b c) x y z a b c  ⊢ 0 ≤ GS v X + 0
        · have := C 0; simp [Ph] at this; /-> this : cell v 0 (swid x y z a b c) x y z a b c ≤ GS v X -/ linarith
    --> l : ¬0 < leaf v x y z a b c
    rw [if_neg l] at h
    --> h : (if b ≤ a ∧ c ≤ a then … else …) ≠ 0
    obtain ⟨p, q, r⟩ := B
    --> p : |X.ofLp 0 - x| ≤ a;  q : |X.ofLp 1 - y| ≤ b;  r : |X.ofLp 2 - z| ≤ c
    split_ifs at h with _ k _ k k <;> try exact absurd rfl h
    --> _ : b ≤ a ∧ c ≤ a;  k : ¬ok n v (x - a / 2) y z (a / 2) b c = 0
    --> h : ok n v (x + a / 2) y z (a / 2) b c ≠ 0
    · exact (sp p).elim (fun p => ih _ _ _ _ _ _ k ⟨p,q,r⟩) fun p => ih _ _ _ _ _ _ h ⟨p,q,r⟩
    --> _✝ : ¬(b ≤ a ∧ c ≤ a);  _ : c ≤ b;  k : ¬ok n v x (y - b / 2) z a (b / 2) c = 0
    --> h : ok n v x (y + b / 2) z a (b / 2) c ≠ 0
    · exact (sp q).elim (fun q => ih _ _ _ _ _ _ k ⟨p,q,r⟩) fun q => ih _ _ _ _ _ _ h ⟨p,q,r⟩
    --> _✝ : ¬(b ≤ a ∧ c ≤ a);  _ : ¬c ≤ b;  k : ¬ok n v x y (z - c / 2) a b (c / 2) = 0
    --> h : ok n v x y (z + c / 2) a b (c / 2) ≠ 0
    · exact (sp r).elim (fun r => ih _ _ _ _ _ _ k ⟨p,q,r⟩) fun r => ih _ _ _ _ _ _ h ⟨p,q,r⟩
lemma mirS {v} (hv : v < 52) (f : ℝ → ℝ → ℝ) (X : Space) : ∑ l ∈ range (ln v), co v l*f (va v l) (qd (p3 (X 0) (-X 1) (X 2)) (VC v l)) = ∑ l ∈ range (ln v), co v l*f (va v l) (qd X (VC v l)) := by
  have M l h := F.mir v hv l (mem_range.1 h)
  --> M : ∀ l ∈ range (ln v), mi v l < ln v ∧ mi v (mi v l) = l ∧ co v (mi v l) = co v l ∧ va v (mi v l) = va v l ∧ pn (ix v (mi v l)) 0 = pn (ix v l) 0 ∧ pn (ix v (mi v l)) 2 = pn (ix v l) 2 ∧ pn (ix v (mi v l)) 1 + pn (ix v l) 1 = 200000000000
  refine sum_nbij' (mi v) (mi v) (fun l h => mem_range.2 (M l h).1) (fun l h => mem_range.2 (M l h).1) (fun l h => (M l h).2.1) (fun l h => (M l h).2.1) fun l h => ?_
  --> l : ℕ;  h : l ∈ range (ln v)  ⊢ … = co v (mi v l) * f (va v (mi v l)) (qd X (VC v (mi v l)))
  obtain ⟨_, _, a, b, c, d, e⟩ := M l h
  --> left✝¹ : mi v l < ln v;  left✝ : mi v (mi v l) = l;  a : co v (mi v l) = co v l
  --> b : va v (mi v l) = va v l;  c : pn (ix v (mi v l)) 0 = pn (ix v l) 0
  --> d : pn (ix v (mi v l)) 2 = pn (ix v l) 2;  e : pn (ix v (mi v l)) 1 + pn (ix v l) 1 = 200000000000
  have e : (pn (ix v (mi v l)) 1 : ℝ) = 200000000000-pn (ix v l) 1 := eq_sub_of_add_eq (by exact_mod_cast e)
  rw [a, b]; refine congrArg _ (congrArg _ ?_); simp only [qd, VC, pt0, pt1, pt2, p30, p31, p32, pc, c, d, e]; /-> ⊢ (X.ofLp 0 - (↑(pn (ix v l) 0) / 1000000000 - 100)) ^ 2 + (-X.ofLp 1 - (↑(pn (ix v l) 1) / 1000000000 - 100)) ^ 2 + (X.ofLp 2 - (↑(pn (ix v l) 2) / 1000000000 - 100)) ^ 2 = (X.ofLp 0 - (↑(pn (ix v l) 0) / 1000000000 - 100)) ^ 2 + (X.ofLp 1 - ((200000000000 - ↑(pn (ix v l) 1)) / 1000000000 - 100)) ^ 2 + (X.ofLp 2 - (↑(pn (ix v l) 2) / 1000000000 - 100)) ^ 2 -/ ring
lemma good0 {v} (hv : v < 52) (h : 0 < far v ∧ ∀ i < 8000, ∀ X, ¬ brk (i/20%20+1) ≤ 0 → TB X (i/400) (i/20%20) (i%20) → Good v X) (X) : Good v X := by
  wlog y0 : 0 ≤ X 1 generalizing X
  --> this : ∀ (X : Space), 0 ≤ X.ofLp 1 → Good v X;  y0 : ¬0 ≤ X.ofLp 1
  · obtain ⟨s, a, b⟩ := this (p3 (X 0) (-X 1) (X 2)) (by simp; /-> ⊢ X.ofLp 1 ≤ 0 -/ linarith)
    --> s : ℝ;  a : Sok (p3 (X.ofLp 0) (-X.ofLp 1) (X.ofLp 2)) s
    --> b : 0 ≤ GS v (p3 (X.ofLp 0) (-X.ofLp 1) (X.ofLp 2)) + if v = 16 then Ph (ln 15) s (p3 (X.ofLp 0) (-X.ofLp 1) (X.ofLp 2)) - Kc (s + s) 0 / 2 else 0
    refine ⟨s, ⟨a.1, fun A h q => a.2 A h ?_⟩, ?_⟩
    --> A : ℕ;  h : A < 3;  q : qd X (RN A) ≤ cR A ^ 2
    --> ⊢ qd (p3 (X.ofLp 0) (-X.ofLp 1) (X.ofLp 2)) (RN A) ≤ cR A ^ 2
    · simpa [qd, RN, show Numerics.nuc A 1 = 0 by norm_num [Numerics.nuc, nun]] using q
    --> ⊢ 0 ≤ GS v X + if v = 16 then Ph (ln 15) s X - Kc (s + s) 0 / 2 else 0
    have e1 : GS v (p3 (X 0) (-X 1) (X 2)) = GS v X := mirS F hv (fun a q => exp (-a*q)) X
    have e2 : Ph (ln 15) s (p3 (X 0) (-X 1) (X 2)) = Ph (ln 15) s X := mirS F (by omega) (fun a q => Kc (s+1/a) q) X
    rwa [e1, e2] at b
  --> y0 : 0 ≤ X.ofLp 1
  by_cases b : ∀ d, |X d| < 2048
  --> b : ∀ (d : Fin 3), |X.ofLp d| < 2048
  · choose i a c e using fun d => grid brk 20 (x := X d) (F.brk.1 ▸ (abs_lt.1 (b d)).1.le) (F.brk.2.1 ▸ (abs_lt.1 (b d)).2)
    --> i : Fin 3 → ℕ;  a : ∀ (d : Fin 3), i d < 20;  c : ∀ (d : Fin 3), brk (i d) ≤ X.ofLp d
    --> e : ∀ (d : Fin 3), X.ofLp d < brk (i d + 1)
    have := a 0; have := a 1; have := a 2
    --> this✝¹ : i 0 < 20;  this✝ : i 1 < 20;  this : i 2 < 20
    have t : TB X (i 0) (i 1) (i 2) → Good v X := fun b => h.2 (400*i 0+20*i 1+i 2) (by omega) X (by rw [show (400*i 0+20*i 1+i 2)/20%20 = i 1 by omega]; linarith [e 1]) (by convert b using 1 <;> omega)
    refine t ⟨?_, ?_, ?_⟩ <;> rw [abs_le] <;> constructor <;> linarith [c 0, c 1, c 2, e 0, e 1, e 2]
  --> b : ¬∀ (d : Fin 3), |X.ofLp d| < 2048
  push Not at b; obtain ⟨d, b⟩ := b
  --> d : Fin 3;  b : 2048 ≤ |X.ofLp d|
  have G : 0 < GS v X := h.1.trans_le (srl fun l hl => by
    --> l : ℕ;  hl : l < ln v
    --> ⊢ (if va v l = 0 then co v l else -(|co v l| * rexp (-va v l * 4000000))) ≤ co v l * pg (ix v l) X
    obtain ⟨_, a, c⟩ := F.pool v hv l hl
    --> left✝ : ix v l < NP;  a : 0 ≤ va v l;  c : ∀ d < 3, |pc (ix v l) d| ≤ 48
    change _ ≤ _*exp (-va v l*qd X (VC v l))
    --> ⊢ … ≤ co v l * rexp (-va v l * qd X (VC v l))
    split_ifs with e; /-> e : va v l = 0  ⊢ co v l ≤ co v l * rexp (-va v l * qd X (VC v l)) -/ simp [e]
    --> e : ¬va v l = 0  ⊢ -(|co v l| * rexp (-va v l * 4000000)) ≤ co v l * rexp (-va v l * qd X (VC v l))
    have c : |VC v l d| ≤ 48 := by fin_cases d <;> exact c _ (by omega)
    have : 4000000 ≤ qd X (VC v l) := by nlinarith [qdd X (VC v l) d, abs_sub_abs_le_abs_sub (X d) (VC v l d), sq_abs (X d-VC v l d)]
    exact neg_le_of_abs_le (am (by rw [Real.abs_exp, exp_le_exp]; nlinarith) _))
  have T := (((tendsto_finset_sum (range (ln 15)) fun l _ => ((KcT (qd X (VC 15 l))).comp (tendsto_atTop_add_const_right _ (1/va 15 l) tendsto_id)).const_mul (co 15 l)).sub (((KcT 0).comp (tendsto_id.atTop_add_atTop tendsto_id)).div_const 2)).const_add (GS v X)).eventually_const_le (u := 0) (by simpa)
  --> T : ∀ᶠ (a : ℝ) in atTop, 0 ≤ GS v X + (∑ c ∈ range (ln 15), co 15 c * ((fun s => Kc s (qd X (VC 15 c))) ∘ fun x => id x + 1 / va 15 c) a - ((fun s => Kc s 0) ∘ fun x => id x + id x) a / 2)
  obtain ⟨s, a, b, c⟩ := (T.and ((eventually_gt_atTop 0).and ((range 3).eventually_all.2 fun A _ => eventually_ge_atTop (cs A)))).exists
  --> s : ℝ
  --> a : 0 ≤ GS v X + (∑ c ∈ range (ln 15), co 15 c * ((fun s => Kc s (qd X (VC 15 c))) ∘ fun x => id x + 1 / va 15 c) s - ((fun s => Kc s 0) ∘ fun x => id x + id x) s / 2)
  --> b : 0 < s;  c : ∀ i ∈ range 3, cs i ≤ s
  refine ⟨s, ⟨b, fun A h _ => c A (mem_range.2 h)⟩, ?_⟩
  --> ⊢ 0 ≤ GS v X + if v = 16 then Ph (ln 15) s X - Kc (s + s) 0 / 2 else 0
  split_ifs; /-> h✝ : v = 16  ⊢ 0 ≤ GS v X + (Ph (ln 15) s X - Kc (s + s) 0 / 2) -/ exacts [a, by linarith]
lemma good {v} (hv : v < 52) (h : 0 < far v ∧ ∀ i < 8000, brk (i/20%20+1) ≤ 0 ∨ top v (i/400) (i/20%20) (i%20) ≠ 0) (X) : Good v X :=
  good0 F hv ⟨h.1, fun i a X y b => ok1 F (fun _ => va0 F hv) _ _ _ _ _ _ _ ((h.2 i a).resolve_left y) b⟩ X
lemma good2 {v} (hv : v < 2) (X) : Good (50+v) X := by
  refine good0 F (by omega) ⟨(F.box2 v hv).1, fun i a X y b => ?_⟩ X
  --> i : ℕ;  a : i < 8000;  y : ¬brk (i / 20 % 20 + 1) ≤ 0;  b : TB X (i / 400) (i / 20 % 20) (i % 20)
  obtain ⟨p, q, r⟩ := ((F.box2 v hv).2 i a).resolve_left y
  --> p : ∀ l < ln (sub v i), ix (sub v i) l < NP
  --> q : 0 ≤ diff (50 + v) (sub v i) (i / 400) (i / 20 % 20) (i % 20)
  --> r : top (sub v i) (i / 400) (i / 20 % 20) (i % 20) ≠ 0
  obtain ⟨s, S, h⟩ := ok1 F (fun l h => F.brk.2.2 _ (p l h)) _ _ _ _ _ _ _ r b
  --> s : ℝ;  S : Sok X s
  --> h : 0 ≤ GS (sub v i) X + if sub v i = 16 then Ph (ln 15) s X - Kc (s + s) 0 / 2 else 0
  refine ⟨s, S, ?_⟩
  --> ⊢ 0 ≤ GS (50 + v) X + if 50 + v = 16 then Ph (ln 15) s X - Kc (s + s) 0 / 2 else 0
  rw [if_neg (by unfold Numerics.sub; omega)] at h; rw [if_neg (by omega)]
  --> h : 0 ≤ GS (sub v i) X + 0  ⊢ 0 ≤ GS (50 + v) X + 0
  have e : GS (Numerics.sub v i) X = ∑ k ∈ range NP, dn2 (Numerics.sub v i) k*pg k X := by
    simp only [dn2, sum_mul]; rw [sum_comm]; /-> ⊢ GS (sub v i) X = ∑ y ∈ range (ln (sub v i)), ∑ x ∈ range NP, (if ix (sub v i) y = x then co (sub v i) y else 0) * pg x X -/ exact src fun l h => by simp [p l h]
  suffices 0 ≤ GS (50+v) X-GS (Numerics.sub v i) X by linarith
  rw [e, GSd F (by omega), ← sum_sub_distrib]
  --> ⊢ 0 ≤ ∑ x ∈ range NP, (dn (50 + v) x * pg x X - dn2 (sub v i) x * pg x X)
  refine q.trans (srl fun k hk => ?_)
  --> k : ℕ;  hk : k < NP
  --> ⊢ lowb (dn (50 + v) k - dn2 (sub v i) k) k (i / 400) (i / 20 % 20) (i % 20) ≤ dn (50 + v) k * pg k X - dn2 (sub v i) k * pg k X
  rw [← sub_mul, lowb]; split_ifs with z; /-> z : pa k = 0  ⊢ dn (50 + v) k - dn2 (sub v i) k ≤ (dn (50 + v) k - dn2 (sub v i) k) * pg k X -/ simp [pg, ga, z]
  --> z : ¬pa k = 0
  --> ⊢ min (dn (50 + v) k - dn2 (sub v i) k) 0 * rexp (-pa k * qmin ((brk (i / 400) + brk (i / 400 + 1)) / 2 - pc k 0) ((brk (i / 20 % 20) + brk (i / 20 % 20 + 1)) / 2 - pc k 1) ((brk (i % 20) + brk (i % 20 + 1)) / 2 - pc k 2) ((brk (i / 400 + 1) - brk (i / 400)) / 2) ((brk (i / 20 % 20 + 1) - brk (i / 20 % 20)) / 2) ((brk (i % 20 + 1) - brk (i % 20)) / 2)) ≤ (dn (50 + v) k - dn2 (sub v i) k) * pg k X
  exact (mul_le_mul_of_nonpos_left (exp_le_exp.2 (mul_le_mul_of_nonpos_left (Box.q b (pc k)) (neg_nonpos.2 (F.brk.2.2 k hk)))) (min_le_right ..)).trans (mul_le_mul_of_nonneg_right (min_le_left ..) (exp_pos _).le)
lemma GS0 {v} (a : 40 ≤ v) (b : v < 52) (x) : 0 ≤ GS v x := by
  obtain ⟨s, _, h⟩ : Good v x := (by
    --> ⊢ Good v x
    by_cases c : 50 ≤ v
    --> c : 50 ≤ v
    · obtain ⟨w, rfl⟩ := Nat.exists_eq_add_of_le c; /-> w : ℕ;  a : 40 ≤ 50 + w;  b : 50 + w < 52;  c : 50 ≤ 50 + w  ⊢ Good (50 + w) x -/ exact good2 F (by omega) x
    --> c : ¬50 ≤ v
    · obtain ⟨w, rfl⟩ := Nat.exists_eq_add_of_le a; /-> w : ℕ;  a : 40 ≤ 40 + w;  b : 40 + w < 52;  c : ¬50 ≤ 40 + w  ⊢ Good (40 + w) x -/ exact good F b (F.box w (by omega)) x)
  rwa [if_neg (by omega), add_zero] at h
lemma rels (x) : GS 16 x+GS 20 x+∑ A ∈ range 6, GS A x ≤ par 0 ∧ GS 30 x+∑ A ∈ range 6, GS (7+A) x ≤ 1/2 ∧ ∀ j < 5, 0 ≤ GS 17 x+(GS 20 x+GS (21+j) x) ∧ GS 26 x+par 1 ≤ GS 30 x+GS (31+j) x := by
  have S {a b : ℕ → ℝ} (h : ∀ k < NP, a k ≤ b k) := srl fun k hk => mul_le_mul_of_nonneg_right (h k hk) (ga0 .. : 0 < pg k x).le
  --> S : ∀ {a b : ℕ → ℝ}, (∀ k < NP, a k ≤ b k) → ∑ i ∈ range NP, a i * ga (pa i) (pt (pc i)) x ≤ ∑ i ∈ range NP, b i * ga (pa i) (pt (pc i)) x
  have S' {a b : ℕ → ℝ} (h : ∀ k < NP, a k ≤ b k) : ∑ k ∈ range NP, a k*pg k x ≤ ∑ k ∈ range NP, b k*pg k x := S h
  have a := S' fun k h => (F.rel k h).1
  --> a : ∑ k ∈ range NP, (dn 16 k + dn 20 k + ∑ A ∈ range 6, dn A k) * pg k x ≤ ∑ k ∈ range NP, par 0 * dn 28 k * pg k x
  have b := S' fun k h => (F.rel k h).2.1
  --> b : ∑ k ∈ range NP, (dn 30 k + ∑ A ∈ range 6, dn (7 + A) k) * pg k x ≤ ∑ k ∈ range NP, 1 / 2 * dn 28 k * pg k x
  have c := S' fun k h => (F.rel k h).2.2.1
  --> c : ∑ k ∈ range NP, (dn 50 k + dn 18 k) * pg k x ≤ ∑ k ∈ range NP, (dn 17 k + dn 20 k) * pg k x
  have d := S' fun k h => (F.rel k h).2.2.2.1
  --> d : ∑ k ∈ range NP, (dn 51 k + dn 19 k + dn 26 k + par 1 * dn 28 k) * pg k x ≤ ∑ k ∈ range NP, dn 30 k * pg k x
  simp (disch := omega) only [sum_range_succ, sum_range_zero, zero_add, add_mul, sum_add_distrib, mul_assoc, ← mul_sum, ← GSd F, GS1 F, mul_one] at a b c d ⊢
  --> a : GS 16 x + GS 20 x + (GS 0 x + GS 1 x + GS 2 x + GS 3 x + GS 4 x + GS 5 x) ≤ par 0
  --> b : GS 30 x + (GS (7 + 0) x + GS (7 + 1) x + GS (7 + 2) x + GS (7 + 3) x + GS (7 + 4) x + GS (7 + 5) x) ≤ 1 / 2
  --> c : GS 50 x + GS 18 x ≤ GS 17 x + GS 20 x;  d : GS 51 x + GS 19 x + GS 26 x + par 1 ≤ GS 30 x
  --> ⊢ GS 16 x + GS 20 x + (GS 0 x + GS 1 x + GS 2 x + GS 3 x + GS 4 x + GS 5 x) ≤ par 0 ∧ GS 30 x + (GS (7 + 0) x + GS (7 + 1) x + GS (7 + 2) x + GS (7 + 3) x + GS (7 + 4) x + GS (7 + 5) x) ≤ 1 / 2 ∧ …
  refine ⟨a, b, fun j hj => ?_⟩
  --> j : ℕ;  hj : j < 5
  have e := S' fun k h => ((F.rel k h).2.2.2.2 j hj).1
  --> e : ∑ k ∈ range NP, dn (40 + j) k * pg k x ≤ ∑ k ∈ range NP, (dn 18 k + dn (21 + j) k) * pg k x
  have f := S' fun k h => ((F.rel k h).2.2.2.2 j hj).2
  --> f : ∑ k ∈ range NP, dn (45 + j) k * pg k x ≤ ∑ k ∈ range NP, (dn 19 k + dn (31 + j) k) * pg k x
  simp (disch := omega) only [add_mul, sum_add_distrib, ← GSd F] at e f
  --> e : GS (40 + j) x ≤ GS 18 x + GS (21 + j) x;  f : GS (45 + j) x ≤ GS 19 x + GS (31 + j) x
  have g v a b := GS0 F (v := v) a b x
  --> g : ∀ (v : ℕ), 40 ≤ v → v < 52 → 0 ≤ GS v x
  constructor <;> linarith [g 50 (by omega) (by omega), g 51 (by omega) (by omega), g (40+j) (by omega) (by omega), g (45+j) (by omega) (by omega)]
lemma radA {v} (h : v < 15) : Antitone (rad v) := fun a b e => srl fun l k => mul_le_mul_of_nonneg_left (exp_le_exp.2 (by nlinarith [va0 F (by omega) k])) (F.cpos v h l k)
lemma rad0 {v} (h : v < 15) (q) : 0 ≤ rad v q := sum_nonneg fun l k => mul_nonneg (F.cpos v h l (mem_range.1 k)) (exp_pos _).le
lemma radB {v} (h : v < 15) (R) : Bd fun x => rad v (qd x R) := Bd.sum fun l k => (gaB (va0 F (by omega) (mem_range.1 k)) R).k _
lemma nucl {f f' A} (p : Sm f f') (h : A < 7) (R) : ZZ A*∫ x, 1/‖x-R‖*f x^2 ≤ (∫ x, (rad A (qd x R)+lc0 A)*f x^2)+∫ x, rad (7+A) (qd x R)*gq f' x := by
  obtain ⟨l, r0, h0, h1, c0, h2⟩ := F.lad A h
  --> l : ln (7 + A) = 1;  r0 : 0 < lr0 A
  --> h0 : ZZ A * lr0 A + co (7 + A) 0 * va (7 + A) 0 * lr0 A ^ 2 ≤ co (7 + A) 0 * rexp (-va (7 + A) 0 * lr0 A ^ 2) / 4
  --> h1 : ladl A (rr A (lN A)) ≤ lc0 A;  c0 : 0 ≤ lc0 A
  --> h2 : ∀ i < lN A, ladl A (rr A i) ≤ ladr A (rr A (i + 1))
  have a := va0 F (v := 7+A) (l := 0) (by omega) (by omega)
  --> a : 0 ≤ va (7 + A) 0
  have w := F.cpos (7+A) (by omega) 0 (by omega)
  --> w : 0 ≤ co (7 + A) 0
  have z : 0 ≤ ZZ A := by unfold ZZ; /-> ⊢ 0 ≤ ↑(if A = 0 then 5 else if A = 1 then 7 else if A = 2 then 8 else 1) -/ split_ifs <;> norm_num
  have M := radA F (v := A) (by omega); have P := rad0 F (v := A) (by omega)
  --> M : Antitone (rad A);  P : ∀ (q : ℝ), 0 ≤ rad A q
  refine (nuc p R a w z (M.add_const (lc0 A)) ((radB F (by omega) R).add (Bd.c _)) fun r hr => ?_).trans_eq (by congr 1; /-> ⊢ co (7 + A) 0 * ∫ (x : Space), ga (va (7 + A) 0) R x * gq f' x = ∫ (x : Space), rad (7 + A) (qd x R) * gq f' x -/ simp [rad, l, ga, mul_assoc, integral_const_mul])
  --> r : ℝ;  hr : r > 0
  --> ⊢ ZZ A / r + co (7 + A) 0 * va (7 + A) 0 * rexp (-va (7 + A) 0 * r ^ 2) ≤ rad A (r ^ 2) + lc0 A + co (7 + A) 0 * rexp (-va (7 + A) 0 * r ^ 2) / (4 * r ^ 2)
  have L {s} (h : 0 < s) (k : s ≤ r) : ladl A r ≤ ladl A s := by simp only [ladl, neg_mul]; /-> ⊢ ZZ A / r + co (7 + A) 0 * va (7 + A) 0 * rexp (-(va (7 + A) 0 * r ^ 2)) ≤ ZZ A / s + co (7 + A) 0 * va (7 + A) 0 * rexp (-(va (7 + A) 0 * s ^ 2)) -/ gcongr
  have rp i : 0 < rr A i := mul_pos r0 (exp_pos _)
  rcases le_total r (lr0 A) with k | k
  --> k : r ≤ lr0 A
  · refine le_add_of_nonneg_of_le (add_nonneg (P _) c0) ?_
    --> ⊢ ZZ A / r + co (7 + A) 0 * va (7 + A) 0 * rexp (-va (7 + A) 0 * r ^ 2) ≤ co (7 + A) 0 * rexp (-va (7 + A) 0 * r ^ 2) / (4 * r ^ 2)
    rw [← div_div, le_div_iff₀ (by positivity)]
    --> ⊢ (ZZ A / r + …) * r ^ 2 ≤ … / 4
    calc _ ≤ (ZZ A/r+co (7+A) 0*va (7+A) 0*1)*r^2 := by gcongr; simp; /-> ⊢ 0 ≤ va (7 + A) 0 * r ^ 2 -/ positivity
      _ = ZZ A*r+co (7+A) 0*va (7+A) 0*r^2 := by field_simp
      _ ≤ _ := le_trans (by gcongr) (h0.trans (by simp only [neg_mul]; /-> ⊢ co (7 + A) 0 * rexp (-(va (7 + A) 0 * lr0 A ^ 2)) / 4 ≤ co (7 + A) 0 * rexp (-(va (7 + A) 0 * r ^ 2)) / 4 -/ gcongr))
  --> k : lr0 A ≤ r
  rcases le_or_gt (rr A (lN A)) r with e | e
  --> e : rr A (lN A) ≤ r
  · exact le_add_of_le_of_nonneg (le_add_of_nonneg_of_le (P _) ((L (rp _) e).trans h1)) (by positivity)
  --> e : r < rr A (lN A)
  obtain ⟨i, a, b, c⟩ := grid (rr A) _ (by simpa [rr]) e
  --> i : ℕ;  a : i < lN A;  b : rr A i ≤ r;  c : r < rr A (i + 1)
  refine ((L (rp _) b).trans (h2 i a)).trans (add_le_add (add_le_add (M (by gcongr)) le_rfl) ?_)
  --> ⊢ co (7 + A) 0 * rexp (-va (7 + A) 0 * rr A (i + 1) ^ 2) / (4 * rr A (i + 1) ^ 2) ≤ …
  simp only [neg_mul]; /-> ⊢ co (7 + A) 0 * rexp (-(va (7 + A) 0 * rr A (i + 1) ^ 2)) / (4 * rr A (i + 1) ^ 2) ≤ co (7 + A) 0 * rexp (-(va (7 + A) 0 * r ^ 2)) / (4 * r ^ 2) -/ gcongr
lemma lowl {r : ℝ} (h : 0 < r) : rad 14 (r^2) ≤ 1/r+lc0 7 := by
  obtain ⟨r0, c0, a, b, c⟩ := F.low
  --> r0 : 0 < lr0 7;  c0 : 0 ≤ lc0 7;  a : rad 14 0 ≤ 1 / lr0 7;  b : rad 14 (rr 7 (lN 7) ^ 2) ≤ lc0 7
  --> c : ∀ i < lN 7, rad 14 (rr 7 i ^ 2) ≤ 1 / rr 7 (i + 1)
  have M := radA F (v := 14) (by omega)
  --> M : Antitone (rad 14)
  have rp i : 0 < rr 7 i := mul_pos r0 (exp_pos _)
  rcases le_total r (lr0 7) with k | k
  --> k : r ≤ lr0 7
  · exact le_add_of_le_of_nonneg ((M (sq_nonneg r)).trans (a.trans (by gcongr))) c0
  --> k : lr0 7 ≤ r
  rcases le_or_gt (rr 7 (lN 7)) r with e | e
  --> e : rr 7 (lN 7) ≤ r
  · exact le_add_of_nonneg_of_le (by positivity) ((M (pow_le_pow_left₀ (rp _).le e 2)).trans b)
  --> e : r < rr 7 (lN 7)
  obtain ⟨i, a, b, d⟩ := grid (rr 7) _ (by simpa [rr]) e
  --> i : ℕ;  a : i < lN 7;  b : rr 7 i ≤ r;  d : r < rr 7 (i + 1)
  exact le_add_of_le_of_nonneg ((M (pow_le_pow_left₀ (rp _).le b 2)).trans ((c i a).trans (by gcongr))) c0
omit F in
lemma pce {k A} (h : ∀ d < 3, pn k d = nun A d) : pt (pc k) = RN A := by simp [RN, pt, pc, Numerics.nuc, h]
lemma GSr {t A} (a : t < 2) (b : A < 6) (x) : GS (7*t+A) x = rad (7*t+A) (qd x (RN A)) := src fun l h => by rw [pg, pce (F.cent t a A b l h)]; /-> ⊢ co (7 * t + A) l * ga (pa (ix (7 * t + A) l)) (RN A) x = co (7 * t + A) l * rexp (-va (7 * t + A) l * qd x (RN A)) -/ rfl
lemma GSm {t j : ℕ} (a : t < 2) (b : j < 4) {τ : ℝ} (c : 0 ≤ τ) (d : 0 ≤ 1-τ) (x) : rad (6+7*t) (qd x (p3 0 0 (1.6+(j+τ)/5)))+(1-τ)*GS (21+10*t+j) x+τ*GS (21+10*t+(j+1)) x ≤ 0 := by
  have R (j : ℕ) (h : j < 5) : RN (6+j) = p3 0 0 (1.6+j/5) := by interval_cases j <;> norm_num [RN, pt, Numerics.nuc, nun]
  obtain ⟨l1, h1⟩ := F.mov t a j (by omega); obtain ⟨l2, h2⟩ := F.mov t a (j+1) (by omega)
  --> l1 : ln (21 + 10 * t + j) = ln (6 + 7 * t)
  --> h1 : ∀ l < ln (6 + 7 * t), va (21 + 10 * t + j) l = va (6 + 7 * t) l ∧ co (21 + 10 * t + j) l ≤ -(co (6 + 7 * t) l * rexp (va (6 + 7 * t) l / 100)) ∧ ∀ d < 3, pn (ix (21 + 10 * t + j) l) d = nun (6 + j) d
  --> l2 : ln (21 + 10 * t + (j + 1)) = ln (6 + 7 * t)
  --> h2 : ∀ l < ln (6 + 7 * t), va (21 + 10 * t + (j + 1)) l = va (6 + 7 * t) l ∧ co (21 + 10 * t + (j + 1)) l ≤ -(co (6 + 7 * t) l * rexp (va (6 + 7 * t) l / 100)) ∧ ∀ d < 3, pn (ix (21 + 10 * t + (j + 1)) l) d = nun (6 + (j + 1)) d
  simp only [rad, GS, l1, l2, mul_sum, ← sum_add_distrib]
  --> ⊢ ∑ x_1 ∈ range (ln (6 + 7 * t)), (co (6 + 7 * t) x_1 * rexp (-va (6 + 7 * t) x_1 * qd x (p3 0 0 (1.6 + (↑j + τ) / 5))) + (1 - τ) * (co (21 + 10 * t + j) x_1 * pg (ix (21 + 10 * t + j) x_1) x) + τ * (co (21 + 10 * t + (j + 1)) x_1 * pg (ix (21 + 10 * t + (j + 1)) x_1) x)) ≤ 0
  refine sum_nonpos fun l h => ?_
  --> l : ℕ;  h : l ∈ range (ln (6 + 7 * t))
  --> ⊢ co (6 + 7 * t) l * rexp (-va (6 + 7 * t) l * qd x (p3 0 0 (1.6 + (↑j + τ) / 5))) + (1 - τ) * (co (21 + 10 * t + j) l * pg (ix (21 + 10 * t + j) l) x) + τ * (co (21 + 10 * t + (j + 1)) l * pg (ix (21 + 10 * t + (j + 1)) l) x) ≤ 0
  rw [mem_range] at h
  --> h : l < ln (6 + 7 * t)
  obtain ⟨a1, c1, p1⟩ := h1 l h; obtain ⟨a2, c2, p2⟩ := h2 l h
  --> a1 : va (21 + 10 * t + j) l = va (6 + 7 * t) l
  --> c1 : co (21 + 10 * t + j) l ≤ -(co (6 + 7 * t) l * rexp (va (6 + 7 * t) l / 100))
  --> p1 : ∀ d < 3, pn (ix (21 + 10 * t + j) l) d = nun (6 + j) d
  --> a2 : va (21 + 10 * t + (j + 1)) l = va (6 + 7 * t) l
  --> c2 : co (21 + 10 * t + (j + 1)) l ≤ -(co (6 + 7 * t) l * rexp (va (6 + 7 * t) l / 100))
  --> p2 : ∀ d < 3, pn (ix (21 + 10 * t + (j + 1)) l) d = nun (6 + (j + 1)) d
  rw [va] at a1 a2
  --> a1 : pa (ix (21 + 10 * t + j) l) = va (6 + 7 * t) l
  --> a2 : pa (ix (21 + 10 * t + (j + 1)) l) = va (6 + 7 * t) l
  rw [pg, pg, a1, a2, pce p1, pce p2, R j (by omega), R (j+1) (by omega)]
  --> ⊢ … + (1 - τ) * (co (21 + 10 * t + j) l * ga (va (6 + 7 * t) l) (p3 0 0 (1.6 + ↑j / 5)) x) + τ * (co (21 + 10 * t + (j + 1)) l * ga (va (6 + 7 * t) l) (p3 0 0 (1.6 + ↑(j + 1) / 5)) x) ≤ 0
  have w := F.cpos _ (by omega) l h; have v := va0 F (by omega) h
  --> w : 0 ≤ co (6 + 7 * t) l;  v : 0 ≤ va (6 + 7 * t) l
  generalize va (6+7*t) l = e at *
  --> e : ℝ;  a1 : pa (ix (21 + 10 * t + j) l) = e
  --> c1 : co (21 + 10 * t + j) l ≤ -(co (6 + 7 * t) l * rexp (e / 100))
  --> a2 : pa (ix (21 + 10 * t + (j + 1)) l) = e
  --> c2 : co (21 + 10 * t + (j + 1)) l ≤ -(co (6 + 7 * t) l * rexp (e / 100));  v : 0 ≤ e
  --> ⊢ co (6 + 7 * t) l * rexp (-e * qd x (p3 0 0 (1.6 + (↑j + τ) / 5))) + (1 - τ) * (co (21 + 10 * t + j) l * ga e (p3 0 0 (1.6 + ↑j / 5)) x) + τ * (co (21 + 10 * t + (j + 1)) l * ga e (p3 0 0 (1.6 + ↑(j + 1) / 5)) x) ≤ 0
  have C := convexOn_exp.2 (Set.mem_univ (e/100+ -e*qd x (p3 0 0 (1.6+j/5)))) (Set.mem_univ (e/100+ -e*qd x (p3 0 0 (1.6+(j+1:ℕ)/5)))) d c (by ring)
  --> C : rexp ((1 - τ) • (e / 100 + -e * qd x (p3 0 0 (1.6 + ↑j / 5))) + τ • (e / 100 + -e * qd x (p3 0 0 (1.6 + ↑(j + 1) / 5)))) ≤ (1 - τ) • rexp (e / 100 + -e * qd x (p3 0 0 (1.6 + ↑j / 5))) + τ • rexp (e / 100 + -e * qd x (p3 0 0 (1.6 + ↑(j + 1) / 5)))
  have D := le_trans (exp_le_exp.2 (by simp only [smul_eq_mul, qd, p30, p31, p32]; push_cast; linarith [mul_nonneg v (sq_nonneg (τ-1/2))] : -e*qd x (p3 0 0 (1.6+(j+τ)/5)) ≤ _)) C
  --> D : rexp (-e * qd x (p3 0 0 (1.6 + (↑j + τ) / 5))) ≤ (1 - τ) • rexp (e / 100 + -e * qd x (p3 0 0 (1.6 + ↑j / 5))) + τ • rexp (e / 100 + -e * qd x (p3 0 0 (1.6 + ↑(j + 1) / 5)))
  simp only [smul_eq_mul, exp_add, ga] at D ⊢
  --> D : … ≤ (1 - τ) * (rexp (e / 100) * rexp (-e * qd x (p3 0 0 (1.6 + ↑j / 5)))) + τ * (rexp (e / 100) * rexp (-e * qd x (p3 0 0 (1.6 + ↑(j + 1) / 5))))
  --> ⊢ … + (1 - τ) * (co (21 + 10 * t + j) l * rexp (-e * qd x (p3 0 0 (1.6 + ↑j / 5)))) + τ * (co (21 + 10 * t + (j + 1)) l * rexp (-e * qd x (p3 0 0 (1.6 + ↑(j + 1) / 5)))) ≤ 0
  generalize 1-τ = σ at *
  --> σ : ℝ;  d : 0 ≤ σ;  C : rexp (σ • … + …) ≤ σ • … + …
  --> D : rexp (-e * qd x (p3 0 0 (1.6 + (↑j + τ) / 5))) ≤ σ * (rexp (e / 100) * rexp (-e * qd x (p3 0 0 (1.6 + ↑j / 5)))) + τ * (rexp (e / 100) * rexp (-e * qd x (p3 0 0 (1.6 + ↑(j + 1) / 5))))
  --> ⊢ … + σ * … + … ≤ 0
  linear_combination co (6+7*t) l*D+σ*exp (-e*qd x (p3 0 0 (1.6+j/5)))*c1+τ*exp (-e*qd x (p3 0 0 (1.6+(j+1:ℕ)/5)))*c2
end
end
section
open MeasureTheory Finset Filter Topology
open Real (exp exp_pos exp_add exp_le_exp pi_pos)
open scoped Real
noncomputable section
open Numerics hiding nuc gam
def bg (i : ℕ) := ga (ba i) (pt (bc i))
def kf (k i : ℕ) (x : Space) := kp (pa k) (ba i) (pt (pc k)) (pt (bc i)) x*(pg k x*bg i x)
def KF (v i : ℕ) (x : Space) := ∑ l ∈ range (ln v), co v l*kf (ix v l) i x
def HF (s i : ℕ) (x : Space) := KF (30+s) i x+GS (20+s) x*bg i x
lemma pgm {k l} (a : 0 ≤ pa k) (b : 0 ≤ pa l) (x) : pg k x*pg l x = pk k l*ga (pa k+pa l) (pt (pP k l)) x := by
  by_cases h : pa k = 0 ∧ pa l = 0
  --> h : pa k = 0 ∧ pa l = 0
  · simp [pg, pk, h, ga]
  --> h : ¬(pa k = 0 ∧ pa l = 0)
  rw [pg, pg, gam (by grind), cpt]; unfold pk pP; /-> ⊢ rexp (-(pa k * pa l / (pa k + pa l)) * qd (pt (pc k)) (pt (pc l))) * ga (pa k + pa l) (pt fun i => (pa k * pc k i + pa l * pc l i) / (pa k + pa l)) x = (if pa k = 0 ∧ pa l = 0 then 1 else rexp (-(pa k * pa l / (pa k + pa l)) * pq l (pc k 0) (pc k 1) (pc k 2))) * ga (pa k + pa l) (pt fun d => if pa k = 0 ∧ pa l = 0 then pc k d else (pa k * pc k d + pa l * pc l d) / (pa k + pa l)) x -/ simp only [h, if_false, pq, qpt]
lemma kpl (k i) (P x : Space) : kp (pa k) (ba i) (pt (pc k)) (pt (bc i)) x = pl P (kA k i (P 0) (P 1) (P 2)) ![kB k i 0 (P 0), kB k i 1 (P 1), kB k i 2 (P 2)] (kC k i) x := by
  simp [kp, pl, kA, kB, kC, k1, Fin.sum_univ_three, qd]; ring
lemma Q1H {k p} (a : 0 ≤ pa k) (h : 0 < p) (P A B0 B1 B2 C) : HI (fun x => pl P A ![B0,B1,B2] C x*(ga p P x*pg k x)) (Q1 k p (P 0) (P 1) (P 2) A B0 B1 B2 C) := by
  have t : 0 < p+pa k := by positivity
  simp only [pg, gam t.ne']
  --> ⊢ HI (fun x => pl P A ![B0, B1, B2] C x * (rexp (-(p * pa k / (p + pa k)) * qd P (pt (pc k))) * ga (p + pa k) (cen p (pa k) P (pt (pc k))) x)) …
  generalize hS : cen p (pa k) P (pt (pc k)) = S
  --> S : Space;  hS : cen p (pa k) P (pt (pc k)) = S
  --> ⊢ HI (fun x => pl P A ![B0, B1, B2] C x * (… * ga (p + pa k) S x)) …
  refine ((mo3 t S (pl P A ![B0,B1,B2] C S) (fun d => ![B0,B1,B2] d+2*C*(S d-P d)) C 1 0 0).k (exp (-(p*pa k/(p+pa k))*qd P (pt (pc k))))).cg (fun x => ?_) ?_
  --> x : Space
  --> ⊢ … = rexp (-(p * pa k / (p + pa k)) * qd P (pt (pc k))) * (pl S (pl P A ![B0, B1, B2] C S) (fun d => ![B0, B1, B2] d + 2 * C * (S.ofLp d - P.ofLp d)) C x * pl S 1 0 0 x * ga (p + pa k) S x)
  · generalize exp _ = e; simp [pl, qd, Fin.sum_univ_three]; /-> e : ℝ  ⊢ (long) -/ ring
  --> ⊢ Q1 k p (P.ofLp 0) (P.ofLp 1) (P.ofLp 2) A B0 B1 B2 C = … * (gn (p + pa k) * (pl P A ![B0, B1, B2] C S * 1 + (3 * (pl P A ![B0, B1, B2] C S * 0 + C * 1) + ∑ d, (![B0, B1, B2] d + 2 * C * (S.ofLp d - P.ofLp d)) * 0 d) / (2 * (p + pa k)) + 15 * C * 0 / (4 * (p + pa k) ^ 2)))
  · subst hS; simp only [Q1]; rw [← mul_assoc _ (gn _)]
    refine congrArg₂ _ (congrArg₂ _ (congrArg _ (by simp [qn]; ring)) (by simp [gn, pi0, div_eq_mul_inv])) ?_
    simp [pl, qd, nq, cen, Fin.sum_univ_three]; field_simp; ring
lemma tri (n : ℕ) (f : ℕ → ℕ → ℝ) (h : ∀ i j, f i j = f j i) : ∑ i ∈ range n, ∑ j ∈ range n, f i j = ∑ i ∈ range n, (2*∑ j ∈ range i, f i j+f i i) := by
  induction n with
  | zero => simp
  | succ n ih => simp only [sum_range_succ, sum_add_distrib (f := fun i => ∑ j ∈ range n, f i j), ih, h _ n]; ring
lemma symm_max {n : ℕ} {f : ℕ → ℕ → Space → ℝ} {a : ℕ → ℕ → ℝ} (s : ∀ i j x, f i j x = f j i x) (h : ∀ i < n, ∀ j < n, j ≤ i → HI (f i j) (a i j)) {i j} (hi : i < n) (hj : j < n) : HI (f i j) (a (max i j) (min i j)) := by
  rcases le_total j i with e | e
  --> e : j ≤ i
  · simpa [e] using h i hi j hj e
  --> e : i ≤ j
  · exact (h j hj i hi e).cg (s i j) (by simp [e])
open Classical in
def tb (f : Space → ℝ) : BV Space := if h : BI f then ⟨f, h⟩ else 0
lemma tbe {f} (h : BI f) : (tb f).1 = f := by simp [tb, h]
def lc (n : ℕ) (b : ℕ → BV Space) (c : ℕ → ℝ) := ∑ i ∈ range n, c i•b i
lemma lca (n b c x) : (lc n b c).1 x = ∑ i ∈ range n, c i*(b i).1 x := by simp [lc]
lemma lcl (n b c u) : ip (lc n b c) u = ∑ i ∈ range n, c i*ip (b i) u := by simp [lc]
lemma lcc {n b b'} {G : ℕ → ℕ → ℝ} (h : ∀ i < n, ∀ j < n, ip (b i) (b' j) = G i j) (c d) : ip (lc n b c) (lc n b' d) = ∑ i ∈ range n, c i*∑ j ∈ range n, d j*G i j := by
  rw [lcl]; refine src fun i a => congrArg _ ?_
  --> i : ℕ;  a : i < n  ⊢ ip (b i) (lc n b' d) = ∑ j ∈ range n, d j * G i j
  simp only [lc, ipSr, ipkr]; /-> ⊢ ∑ x ∈ range n, d x * ip (b i) (b' x) = ∑ j ∈ range n, d j * G i j -/ exact src fun j e => by rw [h i a j e]
lemma lcm' (n m b) (C : ℕ → ℕ → ℝ) (c : ℕ → ℝ) : lc n b (fun i => ∑ a ∈ range m, c a*C a i) = lc m (fun a => lc n b (C a)) c := by
  simp only [lc, sum_smul, smul_sum, mul_smul]; /-> ⊢ ∑ x ∈ range n, ∑ x_1 ∈ range m, c x_1 • C x_1 x • b x = ∑ i ∈ range m, ∑ x ∈ range n, c i • C i x • b x -/ exact sum_comm
def bb (i : ℕ) := tb (bg i)
def hb (s i : ℕ) := tb fun x => HF 0 i x+HF (s+1) i x
def fb (s i : ℕ) := if i < nb then bb i else hb s (i-nb)
def mj (s : ℕ) (x : Space) := GS 30 x+GS (31+s) x
def vj (s : ℕ) (x : Space) := GS 20 x+GS (21+s) x
def Qf (s : ℕ) (f : Space → ℝ) (f' : Fin 3 → Space → ℝ) := ∫ x, mj s x*gq f' x+vj s x*f x^2
def PH (A : ℕ) := lc nb bb (ph A)
def GA (A : ℕ) := lc nb bb (Numerics.gam A)
def WW (s b : ℕ) := lc n2 (fb s) (Wc s b)
def QF (n : ℕ) (c : ℕ → ℝ) (M : ℕ → ℕ → ℝ) := ∑ i ∈ range n, ∑ j ∈ range n, c i*M i j*c j
lemma QFa (n c M N) : QF n c (fun i j => M i j+N i j) = QF n c M+QF n c N := by simp only [QF, mul_add, add_mul, sum_add_distrib]
lemma QFs (n c M N) : QF n c (fun i j => M i j-N i j) = QF n c M-QF n c N := by simp only [QF, mul_sub, sub_mul, sum_sub_distrib]
lemma QFd (n c M) (d : ℝ) : QF n c (fun i j => M i j/d) = QF n c M/d := by simp only [QF, sum_div]; scg; ring
lemma QFk (n m c) (u v : ℕ → ℕ → ℝ) : QF n c (fun i j => ∑ k ∈ range m, u i k*v j k) = ∑ k ∈ range m, (∑ i ∈ range n, c i*u i k)*∑ i ∈ range n, c i*v i k := by
  simp only [sum_mul_sum]; simp only [QF, mul_sum, sum_mul]; symm; rw [sum_comm]; refine src fun _ _ => ?_; rw [sum_comm]; scg; /-> x✝⁴ : x✝⁵ < n;  x✝² : x✝³ ∈ range n;  x✝ : x✝¹ ∈ range m  ⊢ c x✝⁵ * u x✝⁵ x✝¹ * (c x✝³ * v x✝³ x✝¹) = c x✝⁵ * (u x✝⁵ x✝¹ * v x✝³ x✝¹) * c x✝³ -/ ring
lemma QFi (n c) (u v : ℕ → BV Space) : QF n c (fun i j => ip (u i) (v j)) = ip (lc n u c) (lc n v c) := by
  rw [lcc fun _ _ _ _ => rfl]; simp only [QF, mul_sum]; scg; /-> x✝² : x✝³ ∈ range n;  x✝ : x✝¹ ∈ range n  ⊢ c x✝³ * ip (u x✝³) (v x✝¹) * c x✝¹ = c x✝³ * (c x✝¹ * ip (u x✝³) (v x✝¹)) -/ ring
lemma QFc {n c M N} (h : ∀ i < n, ∀ j < n, M i j = N i j) : QF n c M = QF n c N := src fun i a => src fun j b => by rw [h i a j b]
variable (F : Facts)
include F
section
variable {i j k l v w s : ℕ} (hi : i < nb) (hj : j < nb)
include hi
lemma bgI : BI (bg i) := gaI (F.bas i hi) _
lemma bbe : (bb i).1 = bg i := tbe (bgI F hi)
lemma KFI (a : v < 52) : BI (KF v i) := BI.sum fun l h => (kin (va0 F a (mem_range.1 h)) (F.bas i hi) _ _).1.k _
lemma KFH (a : v < 52) {f f'} (p : Sm f f') : HI (fun x => KF v i x*f x-GS v x*∑ d, dg (ba i) (pt (bc i)) d x*f' d x) 0 :=
  (HI.sr fun l h => ((kin (va0 F a h) (F.bas i hi) (pt (pc (ix v l))) (pt (bc i))).2 f f' p).k (co v l)).cg (fun x => by
    --> ⊢ KF v i x * f x - GS v x * ∑ d, dg (ba i) (pt (bc i)) d x * f' d x = ∑ i_1 ∈ range (ln v), co v i_1 * (kp (va v i_1) (ba i) (pt (pc (ix v i_1))) (pt (bc i)) x * (ga (va v i_1) (pt (pc (ix v i_1))) x * ga (ba i) (pt (bc i)) x) * f x - ga (va v i_1) (pt (pc (ix v i_1))) x * ∑ d, dg (ba i) (pt (bc i)) d x * f' d x)
    simp only [KF, GS, sum_mul (range _), ← sum_sub_distrib, kf, pg, bg, va]; scg; ring) (by simp)
lemma hbe (a : s < 5) : (hb s i).1 = fun x => HF 0 i x+HF (s+1) i x :=
  tbe (((KFI F hi (by omega)).add ((GSB F (by omega)).bi (bgI F hi))).add ((KFI F hi (by omega)).add ((GSB F (by omega)).bi (bgI F hi))))
include hj
lemma bap : 0 < ba i+ba j := add_pos (F.bas i hi) (F.bas j hj)
lemma bgm (x) : bg i x*bg j x = bk i j*ga (ba i+ba j) (pt (bP i j)) x := by rw [bg, bg, gam (bap F hi hj).ne', cpt, bk, bq, qpt]; /-> ⊢ rexp (-(ba i * ba j / (ba i + ba j)) * qd (pt (bc i)) (pt (bc j))) * ga (ba i + ba j) (pt fun i_1 => (ba i * bc i i_1 + ba j * bc j i_1) / (ba i + ba j)) x = rexp (-(ba i * ba j / (ba i + ba j)) * qd (pt (bc i)) (pt (bc j))) * ga (ba i + ba j) (pt (bP i j)) x -/ rfl
lemma SSe : ip (bb i) (bb j) = SS i j := by
  rw [ip, bbe F hi, bbe F hj]; /-> ⊢ ∫ (x : Space), bg i x * bg j x = SS i j -/ exact (((gaH (bap F hi hj) _).k _).cg (bgm F hi hj) rfl).e
lemma four (a : 0 ≤ pa k) (b : 0 ≤ pa l) (A B C D E G) : let P := cen (ba i+ba j) (pa k+pa l) (pt (bP i j)) (pt (pP k l));
    HI (fun x => pl P A B C x*pl P D E G x*(bg i x*bg j x*(pg k x*pg l x))) (bk i j*P1 k i j l*(A*D+(3*(A*G+C*D)+∑ d, B d*E d)/(2*(ba i+ba j+(pa k+pa l)))+15*C*G/(4*(ba i+ba j+(pa k+pa l))^2))) := by
  intro P
  --> P : Space
  --> ⊢ HI (fun x => pl P A B C x * pl P D E G x * (bg i x * bg j x * (pg k x * pg l x))) (bk i j * P1 k i j l * (A * D + (3 * (A * G + C * D) + ∑ d, B d * E d) / (2 * (ba i + ba j + (pa k + pa l))) + 15 * C * G / (4 * (ba i + ba j + (pa k + pa l)) ^ 2)))
  have t : 0 < ba i+ba j+(pa k+pa l) := by linarith [bap F hi hj]
  refine ((mo3 t P A B C D E G).k (bk i j*pk k l*exp (-((ba i+ba j)*(pa k+pa l)/(ba i+ba j+(pa k+pa l)))*qd (pt (bP i j)) (pt (pP k l))))).cg (fun x => ?_) ?_
  --> x : Space
  --> ⊢ … = bk i j * pk k l * rexp (-((ba i + ba j) * (pa k + pa l) / (ba i + ba j + (pa k + pa l))) * qd (pt (bP i j)) (pt (pP k l))) * (pl P A B C x * pl P D E G x * ga (ba i + ba j + (pa k + pa l)) P x)
  · rw [bgm F hi hj, pgm a b, mul_mul_mul_comm (bk i j), gam t.ne']; /-> ⊢ pl P A B C x * pl P D E G x * (bk i j * pk k l * (… * ga (ba i + ba j + (pa k + pa l)) (cen (ba i + ba j) (pa k + pa l) (pt (bP i j)) (pt (pP k l))) x)) = bk i j * pk k l * rexp (-((ba i + ba j) * (pa k + pa l) / (ba i + ba j + (pa k + pa l))) * qd (pt (bP i j)) (pt (pP k l))) * … -/ ring
  --> ⊢ bk i j * P1 k i j l * … = bk i j * pk k l * rexp (-((ba i + ba j) * (pa k + pa l) / (ba i + ba j + (pa k + pa l))) * qd (pt (bP i j)) (pt (pP k l))) * (gn (ba i + ba j + (pa k + pa l)) * (A * D + (3 * (A * G + C * D) + ∑ d, B d * E d) / (2 * (ba i + ba j + (pa k + pa l))) + 15 * C * G / (4 * (ba i + ba j + (pa k + pa l)) ^ 2)))
  · rw [← mul_assoc _ (gn _)]; congr 1; simp only [P1, tv, tg, ok2, oP, qpt, volg, ba]; /-> ⊢ bk i j * (pk k l * gn (ex (cl i) + ex (cl j) + (pa k + pa l)) * rexp (-((ex (cl i) + ex (cl j)) * (pa k + pa l) / (ex (cl i) + ex (cl j) + (pa k + pa l))) * qd (pt (bP i j)) (pt (pP k l)))) = bk i j * pk k l * rexp (-((ex (cl i) + ex (cl j)) * (pa k + pa l) / (ex (cl i) + ex (cl j) + (pa k + pa l))) * qd (pt (bP i j)) (pt (pP k l))) * gn (ex (cl i) + ex (cl j) + (pa k + pa l)) -/ ring
lemma P1H (a : 0 ≤ pa k) (b : 0 ≤ pa l) : HI (fun x => bg i x*bg j x*(pg k x*pg l x)) (bk i j*P1 k i j l) := (four F hi hj a b 1 0 0 1 0 0).cg (by simp [pl]) (by simp)
lemma PRH (a : 0 ≤ pa k) (b : w < 52) {m} (c : m ≤ ln w) : HI (fun x => bg i x*bg j x*(pg k x*∑ l ∈ range m, co w l*pg (ix w l) x)) (bk i j*PR w m k i j) :=
  (HI.sr (n := m) fun l h => (P1H F hi hj a (va0 F b (h.trans_le c))).k (co w l)).cg (fun x => by simp only [mul_sum]; scg; ring) (by simp only [PR, P1, mul_sum]; scg; /-> x✝ : x✝¹ ∈ range m  ⊢ bk i j * (co w x✝¹ * (tv (cl i) (cl j) k (ix w x✝¹) * rexp (tg (cl i) (cl j) k (ix w x✝¹) * nq (bP i j 0 - oP k (ix w x✝¹) 0) (bP i j 1 - oP k (ix w x✝¹) 1) (bP i j 2 - oP k (ix w x✝¹) 2)))) = co w x✝¹ * (bk i j * (tv (cl i) (cl j) k (ix w x✝¹) * rexp (tg (cl i) (cl j) k (ix w x✝¹) * nq (bP i j 0 - oP k (ix w x✝¹) 0) (bP i j 1 - oP k (ix w x✝¹) 1) (bP i j 2 - oP k (ix w x✝¹) 2)))) -/ ring)
lemma PPH (v w) (a : v < 52) (b : w < 52) : HI (fun x => GS v x*(GS w x*(bg i x*bg j x))) (PP v w i j) :=
  (HI.sr fun l h => (PRH F hi hj (va0 F a h) b le_rfl).k (co v l)).cg (fun x => by rw [GS, sum_mul]; scg; rw [GS]; ring) (by simp only [PP, mul_sum]; scg; /-> x✝ : x✝¹ ∈ range (ln v)  ⊢ bk i j * (co v x✝¹ * PR w (ln w) (ix v x✝¹) i j) = co v x✝¹ * (bk i j * PR w (ln w) (ix v x✝¹) i j) -/ ring)
lemma PSH (v) (a : v < 52) : HI (fun x => GS v x*GS v x*(bg i x*bg j x)) (PS v i j) :=
  (HI.sr fun l h => (((PRH F hi hj (va0 F a h) a h.le).k 2).add ((P1H F hi hj (va0 F a h) (va0 F a h)).k (co v l))).k (co v l)).cg (fun x => by rw [GS, sum_mul_sum, tri _ _ fun _ _ => mul_comm .., sum_mul]; scg; rw [← mul_sum]; ring) (by simp only [PS, mul_sum]; scg; /-> x✝ : x✝¹ ∈ range (ln v)  ⊢ bk i j * (co v x✝¹ * (2 * PR v x✝¹ (ix v x✝¹) i j + co v x✝¹ * P1 (ix v x✝¹) i j (ix v x✝¹))) = co v x✝¹ * (2 * (bk i j * PR v x✝¹ (ix v x✝¹) i j) + co v x✝¹ * (bk i j * P1 (ix v x✝¹) i j (ix v x✝¹))) -/ ring)
lemma KSH (v w) (a : v < 52) (b : w < 52) : HI (fun x => KF v i x*KF w j x) (KS v w i j) := by
  have H k l (a : 0 ≤ pa k) (b : 0 ≤ pa l) : HI (fun x => kf k i x*kf l j x) (KK1 k l i j) := by
    let P := cen (ba i+ba j) (pa k+pa l) (pt (bP i j)) (pt (pP k l))
    refine (four F hi hj a b (kA k i (P 0) (P 1) (P 2)) ![kB k i 0 (P 0), kB k i 1 (P 1), kB k i 2 (P 2)] (kC k i) (kA l j (P 0) (P 1) (P 2)) ![kB l j 0 (P 0), kB l j 1 (P 1), kB l j 2 (P 2)] (kC l j)).cg (fun x => ?_) ?_
    --> x : Space  ⊢ (long)
    · simp only [kf, kpl _ _ P]; simp only [P]; ring
    · rw [Fin.sum_univ_three]; rfl
  exact (HI.sr fun k h => HI.sr fun l e => (H _ _ (va0 F a h) (va0 F b e)).k (co v k*co w l)).cg (fun x => by simp only [KF, sum_mul_sum]; scg; ring) rfl
lemma KPH (v w) (a : v < 52) (b : w < 52) : HI (fun x => (KF v i x*bg j x+KF v j x*bg i x)*GS w x) (KP v w i j) := by
  have H k (a : 0 ≤ pa k) : HI (fun x => (kf k i x*bg j x+kf k j x*bg i x)*GS w x) (KP1 k w i j) := by
    have h : 0 < ba i+ba j+pa k := by linarith [bap F hi hj]
    unfold KP1; extract_lets -underBinder +onlyGivenNames p c x y z A B0 B1 B2 C t
    --> p : ℝ;  c : ℕ → ℝ;  x y z A B0 B1 B2 C t : ℝ
    --> ⊢ HI … (bk i j * rexp (-(p * pa k / t) * pq k (bP i j 0) (bP i j 1) (bP i j 2)) * ∑ l ∈ range (ln w), co w l * Q1 (ix w l) t x y z A B0 B1 B2 C)
    refine ((HI.sr fun l e => (Q1H (va0 F b e) h (pt c) A B0 B1 B2 C).k (co w l)).k _).cg (fun X => ?_) rfl
    --> X : Space
    --> ⊢ (kf k i X * bg j X + kf k j X * bg i X) * GS w X = … * ∑ i_1 ∈ range (ln w), co w i_1 * (pl (pt c) A ![B0, B1, B2] C X * (ga (ba i + ba j + pa k) (pt c) X * pg (ix w i_1) X))
    have e : bg i X*bg j X*pg k X = bk i j*exp (-(p*pa k/t)*pq k (bP i j 0) (bP i j 1) (bP i j 2))*ga t (pt c) X := by
      rw [bgm F hi hj, mul_assoc, pg, gam h.ne', cpt, pq, qpt, ← mul_assoc]
    have f : kf k i X*bg j X+kf k j X*bg i X = pl (pt c) A ![B0,B1,B2] C X*(bg i X*bg j X*pg k X) := by
      simp only [kf, kpl _ _ (pt c)]; simp [pl, Fin.sum_univ_three, A, B0, B1, B2, C, x, y, z]; ring
    rw [f, e, GS, mul_sum, mul_sum]; scg; simp only [t, p]; /-> x✝ : x✝¹ ∈ range (ln w)  ⊢ pl (pt c) A ![B0, B1, B2] C X * (bk i j * rexp (-((ba i + ba j) * pa k / (ba i + ba j + pa k)) * …) * ga (ba i + ba j + pa k) (pt c) X) * (co w x✝¹ * pg (ix w x✝¹) X) = bk i j * rexp (-((ba i + ba j) * pa k / (ba i + ba j + pa k)) * pq k (bP i j 0) (bP i j 1) (bP i j 2)) * (co w x✝¹ * (pl (pt c) A ![B0, B1, B2] C X * (ga (ba i + ba j + pa k) (pt c) X * pg (ix w x✝¹) X))) -/ ring
  exact (HI.sr fun k h => (H _ (va0 F a h)).k (co v k)).cg (fun x => by simp only [KF, sum_mul, ← sum_add_distrib]; scg; ring) rfl
lemma H1H (a : s < 6) : HI (fun x => bg i x*HF s j x) (H1 s (max i j) (min i j)) := by
  have A := symm_max (f := fun i j x => (bg i x*HF s j x+bg j x*HF s i x)/2) (a := H1 s) (fun _ _ _ => by ring) (fun i hi j hj e => (((KPH F hi hj (30+s) 28 (by omega) (by omega)).k (1/2)).add (PPH F hi hj 28 (20+s) (by omega) (by omega))).cg (fun x => by simp only [GS1 F, HF]; ring) (by rw [H1, if_pos e]; ring)) hi hj
  --> A : HI (fun x => (bg i x * HF s j x + bg j x * HF s i x) / 2) (H1 s (max i j) (min i j))
  exact (A.add (((KFH F hj (v := 30+s) (by omega) (Sm.g (F.bas i hi) (pt (bc i)))).sub (KFH F hi (v := 30+s) (by omega) (Sm.g (F.bas j hj) (pt (bc j))))).k (1/2))).cg (fun x => by simp only [HF, bg, Fin.sum_univ_three]; ring) (by simp)
lemma HHe (a : s < 5) : ip (bb i) (hb s j) = HH s i j := by
  rw [ip, bbe F hi, hbe F hj a]; /-> ⊢ ∫ (x : Space), bg i x * (fun x => HF 0 j x + HF (s + 1) j x) x = HH s i j -/ exact (((H1H F hi hj (by omega)).add (H1H F hi hj (by omega))).cg (fun _ => mul_add ..) rfl).e
lemma H3e (a : s < 5) : ip (hb s i) (hb s j) = H3 s (max i j) (min i j) := by
  rw [ip, hbe F hi a, hbe F hj a]
  --> ⊢ ∫ (x : Space), (fun x => HF 0 i x + HF (s + 1) i x) x * (fun x => HF 0 j x + HF (s + 1) j x) x = H3 s (max i j) (min i j)
  refine (symm_max (f := fun i j x => (HF 0 i x+HF (s+1) i x)*(HF 0 j x+HF (s+1) j x)) (fun _ _ _ => mul_comm ..) (fun i hi j hj e => ?_) hi hj).e
  --> hi✝ : i✝ < nb;  hj✝ : j✝ < nb;  e : j ≤ i
  --> ⊢ HI (fun x => (HF 0 i x + HF (s + 1) i x) * (HF 0 j x + HF (s + 1) j x)) (H3 s i j)
  have K := KSH F hi hj; have P := KPH F hi hj
  --> K : ∀ (v w : ℕ), v < 52 → w < 52 → HI (fun x => KF v i x * KF w j x) (KS v w i j)
  --> P : ∀ (v w : ℕ), v < 52 → w < 52 → HI (fun x => (KF v i x * bg j x + KF v j x * bg i x) * GS w x) (KP v w i j)
  have A s (a : s < 6) := ((K (30+s) (30+s) (by omega) (by omega)).add (P (30+s) (20+s) (by omega) (by omega))).add (PSH F hi hj (20+s) (by omega))
  --> A : ∀ s < 6, HI (fun x => KF (30 + s) i x * KF (30 + s) j x + (KF (30 + s) i x * bg j x + KF (30 + s) j x * bg i x) * GS (20 + s) x + GS (20 + s) x * GS (20 + s) x * (bg i x * bg j x)) (KS (30 + s) (30 + s) i j + KP (30 + s) (20 + s) i j + PS (20 + s) i j)
  simp only [H3, H2, if_pos e]
  --> ⊢ HI … (KS (30 + 0) (30 + 0) i j + KP (30 + 0) (20 + 0) i j + PS (20 + 0) i j + (KS (30 + (s + 1)) (30 + (s + 1)) i j + KP (30 + (s + 1)) (20 + (s + 1)) i j + PS (20 + (s + 1)) i j) + (KS 30 (31 + s) i j + KS (31 + s) 30 i j) + (KP 30 (21 + s) i j + KP (31 + s) 20 i j) + 2 * PP (21 + s) 20 i j)
  refine (((((A 0 ?_).add (A (s+1) ?_)).add ((K _ _ ?_ ?_).add (K _ _ ?_ ?_))).add ((P _ _ ?_ ?_).add (P _ _ ?_ ?_))).add ((PPH F hi hj _ _ ?_ ?_).k 2)).cg (fun x => ?_) rfl <;> try omega
  --> x : Space  ⊢ (long)
  simp only [HF, show 30+(s+1) = 31+s by omega, show 20+(s+1) = 21+s by omega, add_zero]; ring
end
lemma SSl (c d) : ip (lc nb bb c) (lc nb bb d) = ∑ i ∈ range nb, c i*∑ j ∈ range nb, d j*SS i j := lcc (fun _ a _ b => SSe F a b) c d
lemma Gme {s} (a : s < 5) : ∀ i < n2, ∀ j < n2, ip (fb s i) (fb s j) = Gm s i j := by
  intro i hi j hj; unfold n2 at *; simp only [fb, Gm]; split_ifs
  --> i : ℕ;  hi : i < nb + nb;  j : ℕ;  hj : j < nb + nb;  h✝¹ : i < nb;  h✝ : j < nb
  --> ⊢ ip (bb i) (bb j) = SS i j
  · exact SSe F ‹_› ‹_›
  --> i : ℕ;  hi : i < nb + nb;  j : ℕ;  hj : j < nb + nb;  h✝¹ : i < nb;  h✝ : ¬j < nb
  --> ⊢ ip (bb i) (hb s (j - nb)) = HH s i (j - nb)
  · exact HHe F ‹_› (by omega) a
  --> i : ℕ;  hi : i < nb + nb;  j : ℕ;  hj : j < nb + nb;  h✝¹ : ¬i < nb;  h✝ : j < nb
  --> ⊢ ip (hb s (i - nb)) (bb j) = HH s j (i - nb)
  · rw [ipc]; /-> ⊢ ip (bb j) (hb s (i - nb)) = HH s j (i - nb) -/ exact HHe F ‹_› (by omega) a
  --> i : ℕ;  hi : i < nb + nb;  j : ℕ;  hj : j < nb + nb;  h✝¹ : ¬i < nb;  h✝ : ¬j < nb
  --> ⊢ ip (hb s (i - nb)) (hb s (j - nb)) = H3 s (max (i - nb) (j - nb)) (min (i - nb) (j - nb))
  · exact H3e F (by omega) (by omega) a
lemma QfH {s f f'} (a : s < 5) (p : Sm f f') : HI (fun x => mj s x*gq f' x+vj s x*f x^2) (Qf s f f') :=
  ((((GSB F (by omega)).add (GSB F (by omega))).bi p.q).add (((GSB F (by omega)).add (GSB F (by omega))).bi p.b.sq)).h
lemma coarse {s f'} {f : BV Space} (a : s < 5) (p : Sm f.1 f') : 0 ≤ Qf s f.1 f'+∑ a ∈ range m0, ip (lc nb bb (F0 a)) f^2 := by
  obtain ⟨η, l26, P⟩ := F.poi
  --> η : 0 < par 1;  l26 : ln 26 = ln 17
  --> P : ∀ l < ln 17, ix 26 l = ix 17 l ∧ 0 < va 17 l ∧ 0 ≤ co 17 l ∧ co 17 l / (2 * va 17 l) ≤ co 26 l
  let d l := ∫ x, pg (ix 17 l) x*f.1 x
  have A := srl fun l h => (mul_le_mul_of_nonneg_left (poinc (P l h).2.1 (VC 17 l) p) (P l h).2.2.1).trans (show _ ≤ d l*pw l*d l+co 26 l*∫ x, ga (va 17 l) (VC 17 l) x*gq f' x by
    have : 0 ≤ ∫ x, ga (va 17 l) (VC 17 l) x*gq f' x := integral_nonneg fun x => mul_nonneg (ga0 ..).le (gq0 ..)
    have := mul_le_mul_of_nonneg_right (P l h).2.2.2 this
    --> this : co 17 l / (2 * va 17 l) * … ≤ co 26 l * ∫ (x : Space), ga (va 17 l) (VC 17 l) x * gq f' x
    simp only [d, pw, volg, pg, va, VC] at this ⊢; /-> this : co 17 l / (2 * pa (ix 17 l)) * ∫ (x : Space), ga (pa (ix 17 l)) (pt (pc (ix 17 l))) x * gq f' x ≤ co 26 l * ∫ (x : Space), ga (pa (ix 17 l)) (pt (pc (ix 17 l))) x * gq f' x  ⊢ (long) -/ linear_combination this)
  --> A : ∑ i ∈ range (ln 17), co 17 i * ∫ (x : Space), ga (va 17 i) (VC 17 i) x * ↑f x ^ 2 ≤ ∑ i ∈ range (ln 17), (d i * pw i * d i + co 26 i * ∫ (x : Space), ga (va 17 i) (VC 17 i) x * gq f' x)
  rw [sum_add_distrib] at A
  --> A : … ≤ ∑ x ∈ range (ln 17), d x * pw x * d x + ∑ x ∈ range (ln 17), co 26 x * ∫ (x_1 : Space), ga (va 17 x) (VC 17 x) x_1 * gq f' x_1
  have I1 := (HI.sr fun l h => ((gaI (P l h).2.1 (VC 17 l)).mul p.b.sq).h.k (co 17 l)).cg (h := fun x => GS 17 x*f.1 x^2) (fun x => by simp only [GS, sum_mul, mul_assoc]; rfl) rfl
  --> I1 : HI (fun x => GS 17 x * ↑f x ^ 2) (∑ i ∈ range (ln 17), co 17 i * ∫ (x : Space), ga (va 17 i) (VC 17 i) x * ↑f x ^ 2)
  have I2 := (HI.sr fun l h => ((gaI (P l h).2.1 (VC 17 l)).mul p.q).h.k (co 26 l)).cg (h := fun x => GS 26 x*gq f' x) (fun x => by simp only [GS, sum_mul, mul_assoc, l26]; exact src fun l h => by rw [(P l h).1]; rfl) rfl
  --> I2 : HI (fun x => GS 26 x * gq f' x) (∑ i ∈ range (ln 17), co 26 i * ∫ (x : Space), ga (va 17 i) (VC 17 i) x * gq f' x)
  have B := (I2.add (p.q.h.k (par 1))).le ((QfH F a p).add I1) fun x => by
    --> x : Space
    --> ⊢ GS 26 x * gq f' x + par 1 * gq f' x ≤ mj s x * gq f' x + vj s x * ↑f x ^ 2 + GS 17 x * ↑f x ^ 2
    obtain ⟨u, v⟩ := (rels F x).2.2 s a; have := gq0 f' x
    --> u : 0 ≤ GS 17 x + (GS 20 x + GS (21 + s) x);  v : GS 26 x + par 1 ≤ GS 30 x + GS (31 + s) x
    --> this : 0 ≤ gq f' x
    unfold mj vj; /-> ⊢ GS 26 x * gq f' x + par 1 * gq f' x ≤ (GS 30 x + GS (31 + s) x) * gq f' x + (GS 20 x + GS (21 + s) x) * ↑f x ^ 2 + GS 17 x * ↑f x ^ 2 -/ linear_combination f.1 x^2*u+gq f' x*v
  --> B : (∑ i ∈ range (ln 17), co 26 i * ∫ (x : Space), ga (va 17 i) (VC 17 i) x * gq f' x) + par 1 * ∫ (x : Space), gq f' x ≤ Qf s (↑f) f' + ∑ i ∈ range (ln 17), co 17 i * ∫ (x : Space), ga (va 17 i) (VC 17 i) x * ↑f x ^ 2
  have xp i (h : i < nx) : 0 < xa i := by unfold xa nx at *; split_ifs with e; /-> h : i < ln 17 + nb;  e : i < ln 17  ⊢ 0 < va 17 i -/ exacts [(P i e).2.1, F.bas _ (by omega)]
  let c i := ∑ l ∈ range (ln 17), d l*XC l i
  have C := dual p nx (fun i => c i*gn (xa i)) (fun i => (xa i)⁻¹) (fun i => pt (xc i)) (fun i h => inv_pos.2 (xp i h)) η
  --> C : 2 * ∑ i ∈ range nx, c i * gn (xa i) * ∫ (x : Space), Nn (xa i)⁻¹ (pt (xc i)) x * ↑f x ≤ (par 1 * ∫ (x : Space), gq f' x) + (∑ i ∈ range nx, ∑ j ∈ range nx, c i * gn (xa i) * (c j * gn (xa j)) * Kc ((xa i)⁻¹ + (xa j)⁻¹) (qd (pt (xc i)) (pt (xc j)))) / (4 * π * par 1)
  have X l (h : l < ln 17) (g : ℕ → ℝ) : ∑ i ∈ range nx, XC l i*g i = ∑ i ∈ range nb, XC l (ln 17+i)*g (ln 17+i)+pw l*g l := by
    rw [nx, sum_range_add, add_comm]; congr 1
    --> ⊢ ∑ x ∈ range (ln 17), XC l x * g x = pw l * g l
    rw [src fun i e => by rw [XC, if_pos e]]; /-> ⊢ ∑ i ∈ range (ln 17), (if i = l then pw l else 0) * g i = pw l * g l -/ simp [h]
  have Y (g : ℕ → ℝ) : ∑ i ∈ range nx, c i*g i = ∑ l ∈ range (ln 17), d l*∑ i ∈ range nx, XC l i*g i := by simp only [c, sum_mul, mul_sum, mul_assoc]; /-> ⊢ ∑ x ∈ range nx, ∑ x_1 ∈ range (ln 17), d x_1 * (XC x_1 x * g x) = ∑ x ∈ range (ln 17), ∑ i ∈ range nx, d x * (XC x i * g i) -/ exact sum_comm
  have D : 0 ≤ QF _ d _ := F.coarse d
  --> D : 0 ≤ QF (ln 17) d fun k l => (if k = l then pw k else 0) - ∑ a ∈ range m0, Y0 k a * Y0 l a - XE k l / (4 * pi0 * par 1)
  rw [QFs, QFs, QFd, QFk] at D
  --> D : 0 ≤ (QF (ln 17) d fun k l => if k = l then pw k else 0) - ∑ k ∈ range m0, (∑ i ∈ range (ln 17), d i * Y0 i k) * ∑ i ∈ range (ln 17), d i * Y0 i k - QF (ln 17) d XE / (4 * pi0 * par 1)
  have e1 : QF (ln 17) d (fun k l => if k = l then pw k else 0) = ∑ l ∈ range (ln 17), d l*pw l*d l := src fun l h => by simp [h]
  have e2 : QF (ln 17) d XE = ∑ i ∈ range nx, ∑ j ∈ range nx, c i*gn (xa i)*(c j*gn (xa j))*Kc ((xa i)⁻¹+(xa j)⁻¹) (qd (pt (xc i)) (pt (xc j))) := by
    rw [QFc (M := XE) fun k h l _ => (X k h (XD l)).symm, QFk]
    --> ⊢ ∑ k ∈ range nx, (∑ i ∈ range (ln 17), d i * XC i k) * ∑ i ∈ range (ln 17), d i * XD i k = …
    refine src fun i _ => ?_
    --> i : ℕ;  x✝ : i < nx
    --> ⊢ (∑ i_1 ∈ range (ln 17), d i_1 * XC i_1 i) * ∑ i_1 ∈ range (ln 17), d i_1 * XD i_1 i = …
    rw [src (f := fun l => d l*XD l i) fun l h => congrArg (d l*·) (X l h (XK i)).symm, ← Y, mul_sum]; scg
    --> x✝ : x✝¹ ∈ range nx
    --> ⊢ … * (c x✝¹ * XK i x✝¹) = c i * gn (xa i) * (c x✝¹ * gn (xa x✝¹)) * Kc ((xa i)⁻¹ + (xa x✝¹)⁻¹) (qd (pt (xc i)) (pt (xc x✝¹)))
    simp only [XK, KKe, volg, qpt, one_div, c]; /-> ⊢ … * ((∑ l ∈ range (ln 17), d l * XC l x✝¹) * (gn (xa i) * gn (xa x✝¹) * …)) = (∑ l ∈ range (ln 17), d l * XC l i) * gn (xa i) * ((∑ l ∈ range (ln 17), d l * XC l x✝¹) * gn (xa x✝¹)) * Kc ((xa i)⁻¹ + (xa x✝¹)⁻¹) (qd (pt (xc i)) (pt (xc x✝¹))) -/ ring
  have e3 : ∑ i ∈ range nx, c i*gn (xa i)*∫ x, Nn (xa i)⁻¹ (pt (xc i)) x*f.1 x = ∑ l ∈ range (ln 17), d l*pw l*d l-∑ a ∈ range m0, (∑ l ∈ range (ln 17), d l*Y0 l a)*ip (lc nb bb (F0 a)) f := by
    rw [src (h := fun i => c i*∫ x, ga (xa i) (pt (xc i)) x*f.1 x) fun i h => by simp only [gaN (xp i h), mul_assoc, integral_const_mul], Y]
    --> ⊢ ∑ l ∈ range (ln 17), d l * ∑ i ∈ range nx, XC l i * ∫ (x : Space), ga (xa i) (pt (xc i)) x * ↑f x = …
    simp only [sum_mul]; rw [sum_comm, ← sum_sub_distrib]; refine src fun l h => ?_
    --> l : ℕ;  h : l < ln 17  ⊢ … = d l * pw l * d l - ∑ x ∈ range m0, d l * Y0 l x * ip (lc nb bb (F0 x)) f
    rw [X l h]; unfold xc
    --> ⊢ d l * ((∑ i ∈ range nb, XC l (ln 17 + i) * ∫ (x : Space), ga (xa (ln 17 + i)) (pt fun d => if ln 17 + i < ln 17 then pc (ix 17 (ln 17 + i)) d else bc (ln 17 + i - ln 17) d) x * ↑f x) + pw l * ∫ (x : Space), ga (xa l) (pt fun d => if l < ln 17 then pc (ix 17 l) d else bc (l - ln 17) d) x * ↑f x) = …
    simp only [XC, xa, h, if_true, show ∀ i, ¬ ln 17+i < ln 17 by omega, if_false, Nat.add_sub_cancel_left, mul_assoc, ← mul_sum]
    --> ⊢ d l * ((∑ x ∈ range nb, (-∑ x_1 ∈ range m0, Y0 l x_1 * F0 x_1 x) * ∫ (x_1 : Space), ga (ba x) (pt fun d => bc x d) x_1 * ↑f x_1) + pw l * ∫ (x : Space), ga (va 17 l) (pt fun d => pc (ix 17 l) d) x * ↑f x) = d l * (pw l * d l) - d l * ∑ i ∈ range m0, Y0 l i * ip (lc nb bb (F0 i)) f
    rw [← lcl, ← lcm', lcl, src (f := fun i => _*ip (bb i) f) fun i e => by rw [ip, bbe F e]]
    --> ⊢ … = d l * (pw l * d l) - d l * ∑ i ∈ range nb, (∑ a ∈ range m0, Y0 l a * F0 a i) * ∫ (x : Space), bg i x * ↑f x
    simp only [neg_mul, sum_neg_distrib, d, pg, bg, va]; ring
  have E := srl (n := m0) fun a _ => two_mul_le_add_sq (∑ l ∈ range (ln 17), d l*Y0 l a) (ip (lc nb bb (F0 a)) f)
  --> E : ∑ i ∈ range m0, (2 * ∑ l ∈ range (ln 17), d l * Y0 l i) * ip (lc nb bb (F0 i)) f ≤ ∑ i ∈ range m0, ((∑ l ∈ range (ln 17), d l * Y0 l i) ^ 2 + ip (lc nb bb (F0 i)) f ^ 2)
  simp only [mul_assoc 2, ← mul_sum, sum_add_distrib, ← sq, pi0] at E D
  --> E : … ≤ ∑ x ∈ range m0, (∑ l ∈ range (ln 17), d l * Y0 l x) ^ 2 + ∑ x ∈ range m0, ip (lc nb bb (F0 x)) f ^ 2
  --> D : 0 ≤ … - ∑ x ∈ range m0, (∑ i ∈ range (ln 17), d i * Y0 i x) ^ 2 - QF (ln 17) d XE / (4 * π * par 1)
  rw [← e2, e3] at C
  --> C : 2 * (∑ l ∈ range (ln 17), d l * pw l * d l - ∑ a ∈ range m0, (∑ l ∈ range (ln 17), d l * Y0 l a) * ip (lc nb bb (F0 a)) f) ≤ (par 1 * ∫ (x : Space), gq f' x) + QF (ln 17) d XE / (4 * π * par 1)
  simp only [mul_assoc (2:ℝ), ← mul_sum] at E
  --> E : 2 * ∑ i ∈ range m0, (∑ l ∈ range (ln 17), d l * Y0 l i) * ip (lc nb bb (F0 i)) f ≤ …
  linarith
lemma sharp {s f'} {f : BV Space} (a : s < 5) (p : Sm f.1 f') : 0 ≤ Qf s f.1 f'+de s*ip f f+∑ b ∈ range nW, ip (WW s b) f*ip (WW s b) f+∑ A ∈ range 3, ip (PH A) f*ip (GA A) f := by
  obtain ⟨hm, h⟩ := F.sharp; obtain ⟨d0, h⟩ := h s a
  --> hm : m0 + 6 ≤ mm;  h✝ : ∀ s < 5, 0 < de s ∧ psd mm fun a b => MM s a b;  d0 : 0 < de s
  --> h : psd mm fun a b => MM s a b
  let ff a := lc n2 (fb s) (Fc s a)
  obtain ⟨c, hc⟩ : ∃ c : ℕ → ℝ, ∀ a, ip (ff a) f = c a := ⟨_, fun _ => rfl⟩
  have sp (u v : ℕ → ℝ) : lc n2 (fb s) (fun i => if i < nb then u i else v (i-nb)) = lc nb bb u+lc nb (hb s) v := by
    simp only [lc, n2, sum_range_add]; /-> ⊢ ∑ i ∈ range nb, (if i < nb then u i else v (i - nb)) • fb s i + ∑ x ∈ range nb, (if nb + x < nb then u (nb + x) else v (nb + x - nb)) • fb s (nb + x) = ∑ i ∈ range nb, u i • bb i + ∑ i ∈ range nb, v i • hb s i -/ congr 1 <;> refine sum_congr rfl fun i h => ?_ <;> simp [fb, mem_range.1 h]
  have s1 u := sp u fun _ => 0
  --> s1 : ∀ (u : ℕ → ℝ), (lc n2 (fb s) fun i => if i < nb then u i else 0) = lc nb bb u + lc nb (hb s) fun x => 0
  have s2 := sp fun _ => 0
  --> s2 : ∀ (v : ℕ → ℝ), (lc n2 (fb s) fun i => if i < nb then 0 else v (i - nb)) = (lc nb bb fun x => 0) + lc nb (hb s) v
  have z n b : lc n b (fun _ => 0) = 0 := by simp [lc]
  --> z : ∀ (n : ℕ) (b : ℕ → ↥(BV Space)), (lc n b fun x => 0) = 0
  simp only [z, add_zero, zero_add] at s1 s2
  --> s1 : ∀ (u : ℕ → ℝ), (lc n2 (fb s) fun i => if i < nb then u i else 0) = lc nb bb u
  --> s2 : ∀ (v : ℕ → ℝ), (lc n2 (fb s) fun i => if i < nb then 0 else v (i - nb)) = lc nb (hb s) v
  have f0 a (h : a < m0) : ff a = lc nb bb (F0 a) := by simp only [ff]; unfold Fc; /-> ⊢ (lc n2 (fb s) fun i => if a < m0 + 6 then if i < nb then if a < m0 then F0 a i else if a < m0 + 3 then ph (a - m0) i else Numerics.gam (a - (m0 + 3)) i else 0 else F1 s (a - (m0 + 6)) i) = lc nb bb (F0 a) -/ simp only [h, show a < m0+6 by omega, if_true, s1]
  have f1 a (h : a < 3) : ff (m0+a) = PH a := by simp only [ff]; unfold Fc; /-> ⊢ (lc n2 (fb s) fun i => if m0 + a < m0 + 6 then if i < nb then if m0 + a < m0 then F0 (m0 + a) i else if m0 + a < m0 + 3 then ph (m0 + a - m0) i else Numerics.gam (m0 + a - (m0 + 3)) i else 0 else F1 s (m0 + a - (m0 + 6)) i) = PH a -/ simp [h, show a < 6 by omega, s1, PH]
  have f2 a (h : a < 3) : ff (m0+3+a) = GA a := by simp only [ff]; unfold Fc; /-> ⊢ (lc n2 (fb s) fun i => if m0 + 3 + a < m0 + 6 then if i < nb then if m0 + 3 + a < m0 then F0 (m0 + 3 + a) i else if m0 + 3 + a < m0 + 3 then ph (m0 + 3 + a - m0) i else Numerics.gam (m0 + 3 + a - (m0 + 3)) i else 0 else F1 s (m0 + 3 + a - (m0 + 6)) i) = GA a -/ simp [show m0+3+a < m0+6 by omega, show ¬ m0+3+a < m0 by omega, s1, GA]
  let u i := ∑ a ∈ range mm, c a*X1 s a i
  let χ := lc nb bb u; let H := lc nb (hb s) u
  have χe : χ.1 = fun x => ∑ i ∈ range nb, u i*bg i x := funext fun x => (lca ..).trans (src fun i h => by rw [bbe F h])
  let χ' d x := ∑ i ∈ range nb, u i*dg (ba i) (pt (bc i)) d x
  have S : Sm χ.1 χ' := χe ▸ Sm.sum fun i h => (Sm.g (F.bas i h) _).k (u i)
  have K {g : BV Space} {g'} (q : Sm g.1 g') : HI (fun x => (∑ d, χ' d x*g' d x)*mj s x+χ.1 x*g.1 x*vj s x) (ip H g) := by
    refine (HI.sr fun i h => (((ipH (hb s i) g).sub (KFH F h (v := 30) (by omega) q)).sub (KFH F h (v := 31+s) (by omega) q)).k (u i)).cg (fun x => ?_) (by simp [H, lcl])
    --> x : Space
    --> ⊢ … = ∑ i ∈ range nb, u i * (↑(hb s i) x * ↑g x - (KF 30 i x * ↑g x - GS 30 x * ∑ d, dg (ba i) (pt (bc i)) d x * g' d x) - (KF (31 + s) i x * ↑g x - GS (31 + s) x * ∑ d, dg (ba i) (pt (bc i)) d x * g' d x))
    simp only [χe, χ', Fin.sum_univ_three, sum_mul, ← sum_add_distrib]; refine src fun i h => ?_
    --> i : ℕ;  h : i < nb  ⊢ (long)
    simp only [hbe F h a, HF, mj, vj, show 30+(s+1) = 31+s by omega, show 20+(s+1) = 21+s by omega, add_zero]; ring
  have S2 : Sm (f+(-1:ℝ)•χ).1 _ := p.add (S.k (-1))
  --> S2 : Sm ↑(f + -1 • χ) fun d x => f' d x + -1 * χ' d x
  have C := coarse F a S2
  --> C : 0 ≤ (Qf s ↑(f + -1 • χ) fun d x => f' d x + -1 * χ' d x) + ∑ a ∈ range m0, ip (lc nb bb (F0 a)) (f + -1 • χ) ^ 2
  rw [(QfH F a S2).eq (((QfH F a p).sub ((K p).k 2)).add (K S)) fun x => by simp [gq, Fin.sum_univ_three]; ring] at C
  --> C : 0 ≤ Qf s (↑f) f' - 2 * ip H f + ip H χ + ∑ a ∈ range m0, ip (lc nb bb (F0 a)) (f + -1 • χ) ^ 2
  let r := lc mm (fun a => lc n2 (fb s) (Rc s a)) c
  have D : 0 ≤ QF _ c _ := h c
  --> D : 0 ≤ QF mm c fun a b => MM s a b
  unfold MM at D
  --> D : 0 ≤ QF mm c fun a b => 2 * Y1 s a b - ∑ i ∈ range nb, X1 s a i * XH s b i - ∑ k ∈ range m0, Zm s a k * Zm s b k - (∑ i ∈ range n2, Rc s a i * RG s b i) / de s + ∑ k ∈ range nW, W1 s k a * W1 s k b + ∑ A ∈ range 3, dl a (m0 + A) * dl b (m0 + 3 + A)
  rw [QFa, QFa, QFs, QFs, QFs, QFd] at D
  --> D : 0 ≤ ((((QF mm c fun a b => 2 * Y1 s a b) - QF mm c fun a b => ∑ i ∈ range nb, X1 s a i * XH s b i) - QF mm c fun a b => ∑ k ∈ range m0, Zm s a k * Zm s b k) - (QF mm c fun a b => ∑ i ∈ range n2, Rc s a i * RG s b i) / de s + QF mm c fun a b => ∑ k ∈ range nW, W1 s k a * W1 s k b) + QF mm c fun a b => …
  have dd k (h : k < mm) : ∑ i ∈ range mm, c i*dl i k = c k := by simp [dl, h]
  have e1 : QF mm c (fun a b => 2*Y1 s a b) = 2*(ip H f-ip r f) := by
    have a : ∀ a, lc n2 (fb s) (Rc s a) = lc nb (hb s) (X1 s a)-lc mm ff (Y1 s a) := fun a => by rw [← s2, ← lcm']; simp only [lc, Rc, ← sum_sub_distrib]; /-> a : ℕ  ⊢ ∑ i ∈ range n2, ((if i < nb then 0 else X1 s a (i - nb)) - ∑ b ∈ range mm, Y1 s a b * Fc s b i) • fb s i = ∑ x ∈ range n2, ((if x < nb then 0 else X1 s a (x - nb)) • fb s x - (∑ a_1 ∈ range mm, Y1 s a a_1 * Fc s a_1 x) • fb s x) -/ exact sum_congr rfl fun _ _ => by module
    simp only [H, u, lcm', r, lcl mm, a, ipsl, hc, mul_sub (c _), sum_sub_distrib, sub_sub_cancel, QF, mul_sum]; scg; /-> x✝² : x✝³ ∈ range mm;  x✝ : x✝¹ ∈ range mm  ⊢ c x✝³ * (2 * Y1 s x✝³ x✝¹) * c x✝¹ = 2 * (c x✝³ * (Y1 s x✝³ x✝¹ * c x✝¹)) -/ ring
  have e2 : QF mm c (fun a b => ∑ i ∈ range nb, X1 s a i*XH s b i) = ip χ H := by
    simp only [χ, H, u, lcm']; rw [← QFi]; /-> ⊢ … = QF mm c fun i j => ip (lc nb bb (X1 s i)) (lc nb (hb s) (X1 s j)) -/ exact QFc fun _ _ _ _ => (lcc (fun i x j y => HHe F x y a) _ _).symm
  have e3 : QF mm c (fun a b => ∑ i ∈ range n2, Rc s a i*RG s b i) = ip r r := by
    rw [← QFi]; /-> ⊢ … = QF mm c fun i j => ip (lc n2 (fb s) (Rc s i)) (lc n2 (fb s) (Rc s j)) -/ exact QFc fun _ _ _ _ => (lcc (Gme F a) _ _).symm
  rw [e1, e2, e3, QFk, QFk, QFk] at D
  --> D : 0 ≤ 2 * (ip H f - ip r f) - ip χ H - ∑ k ∈ range m0, (∑ i ∈ range mm, c i * Zm s i k) * ∑ i ∈ range mm, c i * Zm s i k - ip r r / de s + ∑ k ∈ range nW, (∑ i ∈ range mm, c i * W1 s k i) * ∑ i ∈ range mm, c i * W1 s k i + ∑ k ∈ range 3, (∑ i ∈ range mm, c i * dl i (m0 + k)) * ∑ i ∈ range mm, c i * dl i (m0 + 3 + k)
  have e4 k (h : k < m0) : ∑ i ∈ range mm, c i*Zm s i k = ip (lc nb bb (F0 k)) (f+(-1:ℝ)•χ) := by
    rw [ipar, ipkr, ipc _ χ]; simp only [χ, u, lcm', lcl mm, SSl F]; rw [← f0 k h, hc, ← dd k (by omega)]
    --> ⊢ ∑ i ∈ range mm, c i * Zm s i k = ∑ i ∈ range mm, c i * dl i k + -1 * ∑ x ∈ range mm, c x * ∑ i ∈ range nb, X1 s x i * ∑ j ∈ range nb, F0 k j * SS i j
    simp only [Zm, FS, dl, mul_sub, sum_sub_distrib]; /-> ⊢ ∑ x ∈ range mm, c x * ↑(if x = k then 1 else 0) - … = ∑ i ∈ range mm, c i * ↑(if i = k then 1 else 0) + -1 * ∑ x ∈ range mm, c x * ∑ i ∈ range nb, X1 s x i * ∑ j ∈ range nb, F0 k j * SS i j -/ ring
  have e5 k : ∑ i ∈ range mm, c i*W1 s k i = ip (WW s k) f := by unfold WW Wc; rw [lcm', lcl]; scg; /-> x✝ : x✝¹ ∈ range mm  ⊢ c x✝¹ * W1 s k x✝¹ = W1 s k x✝¹ * ip (lc n2 (fb s) (Fc s x✝¹)) f -/ rw [← hc, mul_comm]
  simp only [e5] at D
  --> D : 0 ≤ … + ∑ x ∈ range nW, ip (WW s x) f * ip (WW s x) f + …
  rw [src (n := m0) fun k h => by rw [e4 k h, ← sq], src (n := 3) fun k h => by rw [dd _ (by omega), dd _ (by omega), ← hc, ← hc, f1 k h, f2 k h]] at D
  --> D : 0 ≤ 2 * (ip H f - ip r f) - ip χ H - ∑ i ∈ range m0, ip (lc nb bb (F0 i)) (f + -1 • χ) ^ 2 - ip r r / de s + … + ∑ i ∈ range 3, ip (PH i) f * ip (GA i) f
  have : 0 ≤ de s*ip f f+2*ip r f+ip r r/de s := (div_nonneg (ipq f r (de s)) d0.le).trans_eq (by rw [ipc f r]; /-> ⊢ (ip f f * (de s * de s) + 2 * ip r f * de s + ip r r) / de s = de s * ip f f + 2 * ip r f + ip r r / de s -/ field_simp)
  linarith [ipc χ H]
end
end
section
open MeasureTheory Finset Filter Topology
open Real (exp exp_pos exp_add exp_le_exp pi_pos)
open scoped Real
noncomputable section
open Numerics hiding nuc gam
open Function (update)
abbrev XX := Fin 24 → Space
def w1 := Nn 1 0
lemma w1H : HI w1 1 := ((gaH (inv_pos.2 one_pos) 0).k _).cg (fun _ => rfl) (inv_mul_cancel₀ (gn0 (by norm_num)).ne').symm
lemma prod1 {f : Fin 24 → Space → ℝ} {a : Fin 24 → ℝ} {h v} (p : ∀ k, HI (f k) (a k)) (i) (q : HI h v) : HI (fun x : XX => h (x i)*∏ k ∈ univ.erase i, f k (x k)) (v*∏ k ∈ univ.erase i, a k) := by
  refine (HI.pi (f := update f i h) (a := update a i v) fun k => by by_cases e : k = i <;> simp [e, p, q]).cg (fun x => ?_) ?_ <;>
  · rw [← mul_prod_erase _ _ (mem_univ i), Function.update_self]; exact congrArg _ (prod_congr rfl fun k e => by rw [Function.update_of_ne (ne_of_mem_erase e)])
lemma pe2 {i j : Fin 24} (e : i ≠ j) (a : Fin 24 → ℝ) : ∏ k, a k = a i*a j*∏ k ∈ (univ.erase i).erase j, a k := by
  rw [mul_assoc, mul_prod_erase _ _ (by simp [e.symm]), mul_prod_erase _ _ (mem_univ i)]
lemma prod2 {f : Fin 24 → Space → ℝ} {a : Fin 24 → ℝ} {v i j} (p : ∀ k, HI (f k) (a k)) (e : i ≠ j) (q : HI (fun z : Space × Space => f i z.1*f j z.2*(1/‖z.1-z.2‖)) v) : HI (fun x : XX => (∏ k, f k (x k))*(1/‖x i-x j‖)) ((∏ k ∈ (univ.erase i).erase j, a k)*v) := by
  refine (q.pair (Z := fun x => ∏ k ∈ (univ.erase i).erase j, f k (x k)) e w1H ?_ fun x y z => prod_congr rfl fun k h => by simp at h; simp [h]).cg (fun x => by rw [pe2 e]; ring) rfl
  --> ⊢ HI (fun x => w1 (x i) * w1 (x j) * ∏ k ∈ (univ.erase i).erase j, f k (x k)) (∏ k ∈ (univ.erase i).erase j, a k)
  refine (HI.pi (f := fun k => if k = i ∨ k = j then w1 else f k) (a := fun k => if k = i ∨ k = j then 1 else a k) fun k => by split_ifs; exacts [w1H, p k]).cg (fun x => ?_) ?_ <;> rw [pe2 e] <;> simp only [true_or, or_true, if_true, one_mul]
  --> x : Fin 24 → Space
  --> ⊢ … = w1 (x i) * w1 (x j) * ∏ k ∈ (univ.erase i).erase j, (if k = i ∨ k = j then w1 else f k) (x k)
  · exact congrArg _ (prod_congr rfl fun k h => by simp at h; /-> k : Fin 24;  h : ¬k = j ∧ ¬k = i  ⊢ f k (x k) = (if k = i ∨ k = j then w1 else f k) (x k) -/ simp [h])
  --> ⊢ ∏ k ∈ (univ.erase i).erase j, a k = ∏ k ∈ (univ.erase i).erase j, if k = i ∨ k = j then 1 else a k
  · exact prod_congr rfl fun k h => by simp at h; /-> k : Fin 24;  h : ¬k = j ∧ ¬k = i  ⊢ a k = if k = i ∨ k = j then 1 else a k -/ simp [h]
lemma coul2 {u v : Space → ℝ} (p : BI u) (q : BI v) : Integrable fun z : Space × Space => u z.1*v z.2*(1/‖z.1-z.2‖) := by
  have B : Integrable fun z : Space × Space => v z.2*(1/‖z.1-z.2-0‖*(exp 1*ga 1 0 (z.1-z.2))) := q.i.convolution_integrand (ContinuousLinearMap.mul ℝ ℝ) (((gaI one_pos 0).k (exp 1)).coul 0)
  refine ((p.h.pr q.h).i.norm.add ((p.b.comp measurable_fst).int B).norm).mono' (Measurable.aestronglyMeasurable (by have := p.b.m; have := q.b.m; fun_prop)) (ae_of_all _ fun z => ?_)
  --> z : Space × Space
  --> ⊢ ‖u z.1 * v z.2 * (1 / ‖z.1 - z.2‖)‖ ≤ ((fun a => ‖u a.1 * v a.2‖) + fun a => ‖u a.1 * (v a.2 * (1 / ‖a.1 - a.2 - 0‖ * (rexp 1 * ga 1 0 (a.1 - a.2))))‖) z
  dsimp only [Pi.add_apply]; generalize z.1-z.2 = x
  --> x : Space
  --> ⊢ ‖u z.1 * v z.2 * (1 / ‖x‖)‖ ≤ ‖u z.1 * v z.2‖ + ‖u z.1 * (v z.2 * (1 / ‖x - 0‖ * (rexp 1 * ga 1 0 x)))‖
  rcases le_total 1 ‖x‖ with h | h
  --> h : 1 ≤ ‖x‖
  · refine le_add_of_le_of_nonneg ?_ (norm_nonneg _)
    --> ⊢ ‖u z.1 * v z.2 * (1 / ‖x‖)‖ ≤ ‖u z.1 * v z.2‖
    rw [norm_mul]; /-> ⊢ ‖u z.1 * v z.2‖ * ‖1 / ‖x‖‖ ≤ ‖u z.1 * v z.2‖ -/ exact mul_le_of_le_one_right (norm_nonneg _) (by simpa using inv_le_one_of_one_le₀ h)
  --> h : ‖x‖ ≤ 1
  · refine le_add_of_nonneg_of_le (norm_nonneg _) ((le_mul_of_one_le_left (a := ‖exp 1*ga 1 0 x‖) (norm_nonneg _) (by rw [ga, ← exp_add, qdn]; simpa using h)).trans_eq ?_)
    --> ⊢ ‖rexp 1 * ga 1 0 x‖ * ‖u z.1 * v z.2 * (1 / ‖x‖)‖ = ‖u z.1 * (v z.2 * (1 / ‖x - 0‖ * (rexp 1 * ga 1 0 x)))‖
    rw [← norm_mul, sub_zero]; congr 1; /-> ⊢ rexp 1 * ga 1 0 x * (u z.1 * v z.2 * (1 / ‖x‖)) = u z.1 * (v z.2 * (1 / ‖x‖ * (rexp 1 * ga 1 0 x))) -/ ring
def Dp (ψ : XX → ℝ) (i : Fin 24) (d : Fin 3) (x : XX) := fderiv ℝ ψ x (Pi.single i (ev d))
lemma DpL {ψ : XX → ℝ} (p : ContDiff ℝ (⊤ : ℕ∞) ψ) (i d x) : LD d (fun y => ψ (update x i y)) fun y => Dp ψ i d (update x i y) := fun y => by
  --> ⊢ HasDerivAt (fun t => (fun y => ψ (update x i y)) (y + t • ev d)) ((fun y => Dp ψ i d (update x i y)) y) 0
  have := ((p.differentiable (by simp)) (update x i y)).hasFDerivAt.hasLineDerivAt (Pi.single i (ev d))
  --> this : HasLineDerivAt ℝ ψ ((fderiv ℝ ψ (update x i y)) (Pi.single i (ev d))) (update x i y) (Pi.single i (ev d))
  refine HasDerivAt.congr_of_eventuallyEq this (.of_forall fun t => congrArg ψ (funext fun k => ?_))
  --> t : ℝ;  k : Fin 24  ⊢ update x i (y + t • ev d) k = (update x i y + t • Pi.single i (ev d)) k
  by_cases e : k = i <;> simp [e]
lemma DpC {ψ : XX → ℝ} (p : ContDiff ℝ (⊤ : ℕ∞) ψ) (i d) : Continuous (Dp ψ i d) := (p.continuous_fderiv (by simp)).clm_apply continuous_const
def Vn (t : ℝ) (y : Space) := ∑ A ∈ range 6, ZZ A*(1/‖y-RN A‖)+1/‖y-p3 0 0 t‖
def Vee (x : XX) := (∑ i, ∑ j, 1/‖x i-x j‖)/2
def Mol (t : ℝ) := molecule 24 12 (still ++ shifted t moving)
def Rep' (t : ℝ) := nuclearRepulsion (still ++ shifted t moving)
lemma nuce (t) : still ++ shifted t moving = [(ZZ 0, RN 0), (ZZ 1, RN 1), (ZZ 2, RN 2), (ZZ 3, RN 3), (ZZ 4, RN 4), (ZZ 5, RN 5), (1, p3 0 0 t)] := by
  norm_num [still, shifted, moving, ZZ, RN, pt, p3, Numerics.nuc, nun]; ext i; /-> i : Fin 0  ⊢ ![] i = 0 i -/ fin_cases i <;> simp
lemma kine (t ψ x) : kinetic (Mol t).mass ψ x = ∑ i, 1/2*∑ d, Dp ψ i d x^2 := by
  simp only [kinetic, Mol, molecule, Dp, ev, mul_sum]; scg; /-> x✝³ : Fin 24;  x✝² : x✝³ ∈ univ;  x✝¹ : Fin 3;  x✝ : x✝¹ ∈ univ  ⊢ (fderiv ℝ ψ x) (Pi.single x✝³ (EuclideanSpace.single x✝¹ 1)) ^ 2 / (2 * 1) = 1 / 2 * (fderiv ℝ ψ x) (Pi.single x✝³ (EuclideanSpace.single x✝¹ 1)) ^ 2 -/ ring
lemma pote (t x) : (Mol t).potential x = Vee x-∑ i, Vn t (x i)+Rep' t := by
  simp only [Mol, molecule, Rep', coulomb]; rw [sum_sub_distrib]
  --> ⊢ ∑ x_1, ∑ j < x_1, 1 / ‖x x_1 - x j‖ - ∑ x_1, (List.map (fun n => n.1 / ‖x x_1 - n.2‖) (still ++ shifted t moving)).sum + nuclearRepulsion (still ++ shifted t moving) = Vee x - ∑ i, Vn t (x i) + nuclearRepulsion (still ++ shifted t moving)
  refine congrArg (·+_) (congrArg₂ _ ?_ ?_)
  --> ⊢ ∑ x_1, ∑ j < x_1, 1 / ‖x x_1 - x j‖ = Vee x
  · simp only [Vee, ← filter_gt_eq_Iio, sum_filter]; rw [eq_div_iff two_ne_zero, mul_two]; nth_rw 1 [sum_comm]
    --> ⊢ ((∑ y, ∑ x_1, if y < x_1 then 1 / ‖x x_1 - x y‖ else 0) + ∑ x_1, ∑ a, if a < x_1 then 1 / ‖x x_1 - x a‖ else 0) = ∑ i, ∑ j, 1 / ‖x i - x j‖
    simp only [← sum_add_distrib]; refine sum_congr rfl fun i _ => sum_congr rfl fun j _ => ?_
    --> i : Fin 24;  x✝¹ : i ∈ univ;  j : Fin 24;  x✝ : j ∈ univ
    --> ⊢ ((if i < j then 1 / ‖x j - x i‖ else 0) + if j < i then 1 / ‖x i - x j‖ else 0) = 1 / ‖x i - x j‖
    rcases lt_trichotomy i j with h | h | h
    --> h : i < j
    · simp [h, h.not_gt, norm_sub_rev]
    --> h : i = j
    · simp [h]
    --> h : j < i
    · simp [h, h.not_gt]
  --> ⊢ ∑ x_1, (List.map (fun n => n.1 / ‖x x_1 - n.2‖) (still ++ shifted t moving)).sum = ∑ i, Vn t (x i)
  · scg; simp [nuce, Vn, sum_range_succ]; /-> x✝¹ : Fin 24;  x✝ : x✝¹ ∈ univ  ⊢ ZZ 0 / ‖x x✝¹ - RN 0‖ + (ZZ 1 / ‖x x✝¹ - RN 1‖ + (ZZ 2 / ‖x x✝¹ - RN 2‖ + (ZZ 3 / ‖x x✝¹ - RN 3‖ + (ZZ 4 / ‖x x✝¹ - RN 4‖ + (ZZ 5 / ‖x x✝¹ - RN 5‖ + ‖x x✝¹ - p3 0 0 t‖⁻¹))))) = ZZ 0 * ‖x x✝¹ - RN 0‖⁻¹ + ZZ 1 * ‖x x✝¹ - RN 1‖⁻¹ + ZZ 2 * ‖x x✝¹ - RN 2‖⁻¹ + ZZ 3 * ‖x x✝¹ - RN 3‖⁻¹ + ZZ 4 * ‖x x✝¹ - RN 4‖⁻¹ + ZZ 5 * ‖x x✝¹ - RN 5‖⁻¹ + ‖x x✝¹ - p3 0 0 t‖⁻¹ -/ ring
section
variable {ψ : XX → ℝ} (c : Continuous ψ) (s : HasCompactSupport ψ)
include c s
lemma dom {V : XX → ℝ} (h : Integrable fun x => (∏ k, ga 1 0 (x k))*V x) : Integrable fun x => V x*ψ x^2 := by
  have p (x : XX) : ∏ k, ga 1 0 (x k) ≠ 0 := (prod_pos fun _ _ => ga0 ..).ne'
  have b : BI fun x : XX => ψ x*(ψ x/∏ k, ga 1 0 (x k)) := BI.cs (c.mul (c.div (by unfold ga qd; fun_prop) p)) s.mul_right
  exact ((hI (b.b.int h)).cg (fun x => by have := p x; field_simp) rfl).i
lemma int1 (i R) : Integrable fun x : XX => 1/‖x i-R‖*ψ x^2 :=
  dom c s ((prod1 (fun _ => gaH one_pos 0) i (hI ((gaI one_pos 0).coul R))).cg (fun x => by rw [← mul_prod_erase _ _ (mem_univ i)]; ring) rfl).i
lemma intV (i t) : Integrable fun x : XX => Vn t (x i)*ψ x^2 :=
  (((HI.sr (n := 6) fun A _ => (hI (int1 c s i (RN A))).k (ZZ A)).add (hI (int1 c s i (p3 0 0 t)))).cg (fun x => by simp only [Vn, add_mul, sum_mul, mul_assoc]) rfl).i
lemma int2 : Integrable fun x : XX => Vee x*ψ x^2 := by
  simp only [Vee, div_mul_eq_mul_div, sum_mul (s := univ)]
  --> ⊢ Integrable (fun x => (∑ x_1, ∑ x_2, 1 * ψ x ^ 2 / ‖x x_1 - x x_2‖) / 2) volume
  refine (integrable_finset_sum _ fun i _ => integrable_finset_sum _ fun j _ => ?_).div_const 2
  --> i : Fin 24;  x✝¹ : i ∈ univ;  j : Fin 24;  x✝ : j ∈ univ
  --> ⊢ Integrable (fun a => 1 * ψ a ^ 2 / ‖a i - a j‖) volume
  by_cases e : i = j; /-> e : i = j -/ simp [e]
  --> e : ¬i = j
  simpa only [div_mul_eq_mul_div] using dom c s (prod2 (fun _ => gaH one_pos 0) e (hI (coul2 (gaI one_pos 0) (gaI one_pos 0)))).i
lemma slI (x i) : BI fun y => ψ (update x i y) := BI.cs (c.comp (by fun_prop)) (s.comp_isClosedEmbedding (isClosedEmbedding_update x i))
end
lemma neae {i j : Fin 24} (e : i ≠ j) : ∀ᵐ x : XX, x i ≠ x j := by
  have := Measure.addHaar_submodule (volume : Measure XX) (LinearMap.eqLocus (LinearMap.proj i : XX →ₗ[ℝ] Space) (LinearMap.proj j)) fun h => by
    have := Submodule.eq_top_iff'.1 h (Pi.single i (ev 0)); simp [e.symm, ev] at this
  exact measure_eq_zero_iff_ae_notMem.1 this
def kk (A : ℕ) (x y : Space) := kr A (qd x y)+exp (-kb A*cR A^2)/kd A*(ga (-kb A) (RN A) x*ga (-kb A) (RN A) y)
def gv (A k : ℕ) := lc nb bb (gd A k)
def up : Finset (Fin 24) := {i | i.val < 12}
lemma I6H {c p t : ℝ} (hp : 0 < p) (ht : 0 < t) (a : 0 < p+2*c) (b : 0 < t+2*c) (P Q) : HI (fun z : Space × Space => ga p P z.1*ga t Q z.2*exp (-c*qd z.1 z.2)) (I6 c p t (qd P Q)) := by
  have h : 0 < t+c := by linarith
  have k : 0 < p+t*c/(t+c) := by rw [add_div' _ _ _ h.ne']; /-> ⊢ 0 < (p * (t + c) + t * c) / (t + c) -/ exact div_pos (by nlinarith) h
  exact HI.fub (by unfold ga qd; fun_prop) (fun z => by unfold ga; positivity) (fun x => ((ggH h Q x).k (ga p P x)).cg (fun y => by simp only [ga, qdc x y]; ring) (by simp only [ga, qdc x Q]; ring)) ((ggH k P Q).k (gn (t+c)))
variable (F : Facts)
include F
lemma one {f f'} (p : Sm f f') {j : ℕ} (b : j < 4) {τ : ℝ} (c : 0 ≤ τ) (d : 0 ≤ 1-τ) : (1-τ)*Qf j f f'+τ*Qf (j+1) f f' ≤ ∫ x, 1/2*gq f' x-Vn (1.6+(j+τ)/5) x*f x^2+(par 0+∑ A ∈ range 7, lc0 A+ -1*GS 16 x)*f x^2 := by
  have m0 := GSm F (t := 0) (by omega) b c d; have m1 := GSm F (t := 1) (by omega) b c d
  --> m0 : ∀ (x : Space), rad (6 + 7 * 0) (qd x (p3 0 0 (1.6 + (↑j + τ) / 5))) + (1 - τ) * GS (21 + 10 * 0 + j) x + τ * GS (21 + 10 * 0 + (j + 1)) x ≤ 0
  --> m1 : ∀ (x : Space), rad (6 + 7 * 1) (qd x (p3 0 0 (1.6 + (↑j + τ) / 5))) + (1 - τ) * GS (21 + 10 * 1 + j) x + τ * GS (21 + 10 * 1 + (j + 1)) x ≤ 0
  generalize 1.6+(j+τ)/5 = t at *
  --> t : ℝ
  --> m0 : ∀ (x : Space), rad (6 + 7 * 0) (qd x (p3 0 0 t)) + (1 - τ) * GS (21 + 10 * 0 + j) x + τ * GS (21 + 10 * 0 + (j + 1)) x ≤ 0
  --> m1 : ∀ (x : Space), rad (6 + 7 * 1) (qd x (p3 0 0 t)) + (1 - τ) * GS (21 + 10 * 1 + j) x + τ * GS (21 + 10 * 1 + (j + 1)) x ≤ 0
  --> ⊢ … ≤ ∫ (x : Space), 1 / 2 * gq f' x - Vn t x * f x ^ 2 + …
  have N A R := (hI (p.b.sq.coul R)).k (ZZ A)
  --> N : ∀ (A : ℕ) (R : Space), HI (fun x => ZZ A * (1 / ‖x - R‖ * f x ^ 2)) (ZZ A * ∫ (x : Space), 1 / ‖x - R‖ * f x ^ 2)
  have L A (h : A < 7) R := (((radB F (v := A) (by omega) R).add (Bd.c (lc0 A))).bi p.b.sq).h.add ((radB F (v := 7+A) (by omega) R).bi p.q).h
  --> L : ∀ A < 7, ∀ (R : Space), HI (fun x => (rad A (qd x R) + lc0 A) * f x ^ 2 + rad (7 + A) (qd x R) * gq f' x) ((∫ (x : Space), (rad A (qd x R) + lc0 A) * f x ^ 2) + ∫ (x : Space), rad (7 + A) (qd x R) * gq f' x)
  have A := srl (n := 6) fun A h => nucl F (A := A) p (by omega) (RN A)
  --> A : ∑ i ∈ range 6, ZZ i * ∫ (x : Space), 1 / ‖x - RN i‖ * f x ^ 2 ≤ ∑ i ∈ range 6, ((∫ (x : Space), (rad i (qd x (RN i)) + lc0 i) * f x ^ 2) + ∫ (x : Space), rad (7 + i) (qd x (RN i)) * gq f' x)
  have B := nucl F (A := 6) p (by omega) (p3 0 0 t)
  --> B : ZZ 6 * ∫ (x : Space), 1 / ‖x - p3 0 0 t‖ * f x ^ 2 ≤ (∫ (x : Space), (rad 6 (qd x (p3 0 0 t)) + lc0 6) * f x ^ 2) + ∫ (x : Space), rad (7 + 6) (qd x (p3 0 0 t)) * gq f' x
  have T := p.q.h.k (1/2); have U := (((Bd.c (par 0+∑ A ∈ range 7, lc0 A)).add ((GSB F (v := 16) (by omega)).k (-1))).bi p.b.sq).h
  --> T : HI (fun x => 1 / 2 * gq f' x) (1 / 2 * ∫ (x : Space), gq f' x)
  --> U : HI (fun x => (par 0 + ∑ A ∈ range 7, lc0 A + -1 * GS 16 x) * f x ^ 2) (∫ (x : Space), (par 0 + ∑ A ∈ range 7, lc0 A + -1 * GS 16 x) * f x ^ 2)
  rw [(((T.sub ((HI.sr (n := 6) fun A _ => N A (RN A)).add (N 6 (p3 0 0 t)))).add U).cg (fun x => by simp only [Vn, add_mul, sum_mul, mul_assoc, show ZZ 6 = 1 by simp [ZZ], one_mul]) rfl).e]
  --> ⊢ … ≤ (1 / 2 * ∫ (x : Space), gq f' x) - ((∑ i ∈ range 6, ZZ i * ∫ (x : Space), 1 / ‖x - RN i‖ * f x ^ 2) + ZZ 6 * ∫ (x : Space), 1 / ‖x - p3 0 0 t‖ * f x ^ 2) + ∫ (x : Space), …
  have := ((((QfH F (s := j) (by omega) p).k (1-τ)).add ((QfH F (s := j+1) (by omega) p).k τ)).add ((HI.sr (n := 6) fun A h => L A (by omega) (RN A)).add (L 6 (by omega) (p3 0 0 t)))).le (T.add U) fun x => by
    --> x : Space
    --> ⊢ (1 - τ) * (mj j x * gq f' x + vj j x * f x ^ 2) + τ * (mj (j + 1) x * gq f' x + vj (j + 1) x * f x ^ 2) + (∑ i ∈ range 6, ((rad i (qd x (RN i)) + lc0 i) * f x ^ 2 + rad (7 + i) (qd x (RN i)) * gq f' x) + ((rad 6 (qd x (p3 0 0 t)) + lc0 6) * f x ^ 2 + rad (7 + 6) (qd x (p3 0 0 t)) * gq f' x)) ≤ 1 / 2 * gq f' x + …
    obtain ⟨r0, r1, _⟩ := rels F x
    --> r0 : GS 16 x + GS 20 x + ∑ A ∈ range 6, GS A x ≤ par 0
    --> r1 : GS 30 x + ∑ A ∈ range 6, GS (7 + A) x ≤ 1 / 2
    --> right✝ : ∀ j < 5, 0 ≤ GS 17 x + (GS 20 x + GS (21 + j) x) ∧ GS 26 x + par 1 ≤ GS 30 x + GS (31 + j) x
    rw [src fun A h => by simpa using GSr F (t := 0) (by omega) h x] at r0
    --> r0 : GS 16 x + GS 20 x + ∑ i ∈ range 6, rad i (qd x (RN i)) ≤ par 0
    rw [src fun A h => GSr F (t := 1) (by omega) h x] at r1
    --> r1 : GS 30 x + ∑ i ∈ range 6, rad (7 * 1 + i) (qd x (RN i)) ≤ 1 / 2
    have := gq0 f' x
    --> this : 0 ≤ gq f' x
    specialize m0 x; specialize m1 x
    --> m1 : rad (6 + 7 * 1) (qd x (p3 0 0 t)) + (1 - τ) * GS (21 + 10 * 1 + j) x + τ * GS (21 + 10 * 1 + (j + 1)) x ≤ 0
    --> m0 : rad (6 + 7 * 0) (qd x (p3 0 0 t)) + (1 - τ) * GS (21 + 10 * 0 + j) x + τ * GS (21 + 10 * 0 + (j + 1)) x ≤ 0
    simp only [sum_range_succ _ 6, mj, vj, sum_add_distrib, ← sum_mul, Nat.reduceMul, Nat.reduceAdd] at m0 m1 r1 ⊢
    --> m1 : rad 13 (qd x (p3 0 0 t)) + (1 - τ) * GS (31 + j) x + τ * GS (31 + (j + 1)) x ≤ 0
    --> m0 : rad 6 (qd x (p3 0 0 t)) + (1 - τ) * GS (21 + j) x + τ * GS (21 + (j + 1)) x ≤ 0
    --> r1 : GS 30 x + ∑ x_1 ∈ range 6, rad (7 + x_1) (qd x (RN x_1)) ≤ 1 / 2  ⊢ (long)
    linear_combination f x^2*(r0+m0)+gq f' x*(r1+m1)
  --> this : (1 - τ) * Qf j f f' + τ * Qf (j + 1) f f' + (∑ i ∈ range 6, ((∫ (x : Space), (rad i (qd x (RN i)) + lc0 i) * f x ^ 2) + ∫ (x : Space), rad (7 + i) (qd x (RN i)) * gq f' x) + ((∫ (x : Space), (rad 6 (qd x (p3 0 0 t)) + lc0 6) * f x ^ 2) + ∫ (x : Space), rad (7 + 6) (qd x (p3 0 0 t)) * gq f' x)) ≤ (1 / 2 * ∫ (x : Space), gq f' x) + ∫ (x : Space), (par 0 + ∑ A ∈ range 7, lc0 A + -1 * GS 16 x) * f x ^ 2
  linarith
section
variable {A : ℕ} (h : A < 3)
include h
lemma krm : Monotone (kr A) := fun a b e => srl fun l k => by
  --> ⊢ kw A l * rexp (-kc A l * a) ≤ kw A l * rexp (-kc A l * b)
  rcases mul_nonpos_iff.1 ((F.ker A h).2.2.2.2.1 l k) with ⟨p, q⟩ | ⟨p, q⟩
  --> p : 0 ≤ kw A l;  q : kc A l ≤ 0
  · exact mul_le_mul_of_nonneg_left (exp_le_exp.2 (by nlinarith)) p
  --> p : kw A l ≤ 0;  q : 0 ≤ kc A l
  · exact mul_le_mul_of_nonpos_left (exp_le_exp.2 (by nlinarith)) p
lemma kr0 {q} (e : 0 ≤ q) : 0 ≤ kr A q := (F.ker A h).2.2.2.1.trans (krm F h e)
lemma kk0 (x y) : 0 < kk A x y := add_pos_of_nonneg_of_pos (kr0 F h (qd0 ..)) (by have := (F.ker A h).1; unfold ga; /-> this : 0 < kd A  ⊢ 0 < rexp (-kb A * cR A ^ 2) / kd A * (rexp (- -kb A * qd x (RN A)) * rexp (- -kb A * qd y (RN A))) -/ positivity)
lemma kk1 {x y s t} (p : Sok x s) (q : Sok y t) (e : x ≠ y) : (kk A x y)⁻¹ ≤ kd A+if qd x (RN A) ≤ cR A^2 then 1/‖x-y‖-Kc (s+t) (qd x y) else 0 := by
  obtain ⟨d0, b0, s0, _, _, h1, h2⟩ := F.ker A h
  --> d0 : 0 < kd A;  b0 : 0 ≤ kb A;  s0 : 0 < cs A;  left✝¹ : 0 ≤ kr A 0
  --> left✝ : ∀ l < kL A, kw A l * kc A l ≤ 0;  h1 : 1 ≤ kr A (rk 60000 ^ 2) * kd A
  --> h2 : ∀ i < 60000, 1 ≤ kr A (rk i ^ 2) * (1 / rk (i + 1) - KK (cs A + cs A) (rk (i + 1) ^ 2) + kd A)
  have r := norm_sub_pos_iff.2 e
  --> r : 0 < ‖x - y‖
  have S := Sr0 r (s+t); rw [← qdn] at S
  --> S : 0 ≤ 1 / ‖x - y‖ - Kc (s + t) (qd x y)
  have k0 := kk0 F h x y
  --> k0 : 0 < kk A x y
  rw [inv_le_iff_one_le_mul₀' k0]
  --> ⊢ 1 ≤ kk A x y * (kd A + if qd x (RN A) ≤ cR A ^ 2 then 1 / ‖x - y‖ - Kc (s + t) (qd x y) else 0)
  have L : kd A ≤ kd A+if qd x (RN A) ≤ cR A^2 then 1/‖x-y‖-Kc (s+t) (qd x y) else 0 := by split_ifs <;> linarith
  rcases le_total (cR A^2) (qd x (RN A)+qd y (RN A)) with k | k
  --> k : cR A ^ 2 ≤ qd x (RN A) + qd y (RN A)
  · refine le_trans ?_ (mul_le_mul (le_add_of_nonneg_left (kr0 F h (qd0 ..))) L d0.le k0.le)
    --> ⊢ 1 ≤ rexp (-kb A * cR A ^ 2) / kd A * (ga (-kb A) (RN A) x * ga (-kb A) (RN A) y) * kd A
    rw [mul_right_comm, div_mul_cancel₀ _ d0.ne']; simp only [ga, ← exp_add, Real.one_le_exp_iff]; /-> ⊢ 0 ≤ -kb A * cR A ^ 2 + (- -kb A * qd x (RN A) + - -kb A * qd y (RN A)) -/ nlinarith
  --> k : qd x (RN A) + qd y (RN A) ≤ cR A ^ 2
  have K {i} (a : rk i ≤ ‖x-y‖) : kr A (rk i^2) ≤ kk A x y := le_add_of_le_of_nonneg (krm F h (by rw [qdn]; exact pow_le_pow_left₀ (by unfold rk; positivity) a 2)) (by unfold ga; /-> i : ℕ;  a : rk i ≤ ‖x - y‖  ⊢ 0 ≤ rexp (-kb A * cR A ^ 2) / kd A * (rexp (- -kb A * qd x (RN A)) * rexp (- -kb A * qd y (RN A))) -/ positivity)
  rcases le_or_gt (rk 60000) ‖x-y‖ with g | g
  --> g : rk 60000 ≤ ‖x - y‖
  · exact h1.trans (mul_le_mul (K g) L d0.le k0.le)
  --> g : ‖x - y‖ < rk 60000
  obtain ⟨i, a, b, c⟩ := grid rk _ (by simp [rk]) g
  --> i : ℕ;  a : i < 60000;  b : rk i ≤ ‖x - y‖;  c : ‖x - y‖ < rk (i + 1)
  have u : qd x (RN A) ≤ cR A^2 := by linarith [qd0 y (RN A)]
  have := Kcm (add_pos s0 s0) (add_le_add (p.2 A h u) (q.2 A h (by linarith [qd0 x (RN A)]))) (‖x-y‖^2)
  --> this : Kc (s + t) (‖x - y‖ ^ 2) ≤ Kc (cs A + cs A) (‖x - y‖ ^ 2)
  refine (h2 i a).trans (mul_le_mul (K b) ?_ ?_ k0.le) <;> rw [KKe]
  --> ⊢ 1 / rk (i + 1) - Kc (cs A + cs A) (rk (i + 1) ^ 2) + kd A ≤ kd A + …
  · rw [if_pos u, qdn]; /-> ⊢ 1 / rk (i + 1) - Kc (cs A + cs A) (rk (i + 1) ^ 2) + kd A ≤ kd A + (1 / ‖x - y‖ - Kc (s + t) (‖x - y‖ ^ 2)) -/ linarith [Srm r c.le (cs A+cs A)]
  --> ⊢ 0 ≤ 1 / rk (i + 1) - Kc (cs A + cs A) (rk (i + 1) ^ 2) + kd A
  · linarith [Sr0 (r.trans c) (cs A+cs A)]
lemma J6H {c b : ℝ} (k : ∀ p < 24, 0 < 2*ba (cix A p)+b ∧ 0 < 2*ba (cix A p)+b+2*c) : HI (fun z : Space × Space => (∑ l ∈ range 4, (gv A l).1 z.1*(gv A l).1 z.2)^2*(exp (-c*qd z.1 z.2)*ga b (RN A) z.1*ga b (RN A) z.2)) (J6 A c b) := by
  have cx p a := ((F.core A h).2.2.2 p a).1
  --> cx : ∀ p < 24, cix A p < nb
  have g l x : (gv A l).1 x = ∑ p ∈ range 24, gc A l p*bg (cix A p) x := by
    simp only [gv, lca, gd, sum_mul]; rw [sum_comm]; /-> ⊢ ∑ y ∈ range 24, ∑ x_1 ∈ range nb, (if cix A y = x_1 then gc A l y else 0) * ↑(bb x_1) x = … -/ exact src fun p a => by simp [cx p a, bbe F (cx p a)]
  have G x y : ∑ l ∈ range 4, (gv A l).1 x*(gv A l).1 y = ∑ p ∈ range 24, ∑ q ∈ range 24, gG A p q*bg (cix A p) x*bg (cix A q) y := by
    simp only [g, sum_mul_sum]; simp only [gG, sum_mul]; rw [sum_comm]; refine src fun _ _ => ?_; rw [sum_comm]; scg; /-> x✝⁴ : x✝⁵ < 24;  x✝² : x✝³ ∈ range 24;  x✝ : x✝¹ ∈ range 4  ⊢ gc A x✝¹ x✝⁵ * bg (cix A x✝⁵) x * (gc A x✝¹ x✝³ * bg (cix A x✝³) y) = gc A x✝¹ x✝⁵ * gc A x✝¹ x✝³ * bg (cix A x✝⁵) x * bg (cix A x✝³) y -/ ring
  unfold J6; extract_lets -underBinder +onlyGivenNames p P u
  --> p : ℕ → ℕ → ℝ;  P : ℕ → ℕ → ℕ → ℝ;  u : ℕ → ℕ → ℝ
  --> ⊢ HI … (∑ i ∈ range 24, ∑ j ∈ range 24, ∑ k ∈ range 24, ∑ l ∈ range 24, gG A i k * gG A j l * u i j * u k l * I6 c (p i j + b) (p k l + b) (nq (P i j 0 - P k l 0) (P i j 1 - P k l 1) (P i j 2 - P k l 2)))
  have p0 {i j} (a : i < 24) (e : j < 24) : 0 < p i j+b ∧ 0 < p i j+b+2*c := by simp only [p]; /-> ⊢ 0 < ba (cix A i) + ba (cix A j) + b ∧ 0 < ba (cix A i) + ba (cix A j) + b + 2 * c -/ constructor <;> linarith [k i a, k j e]
  have e {i j} (a : i < 24) (e : j < 24) x : bg (cix A i) x*bg (cix A j) x*ga b (RN A) x = u i j*ga (p i j+b) (pt (P i j)) x := by
    rw [bgm F (cx i a) (cx j e), mul_assoc, gam (p0 a e).1.ne', RN, cpt, ← qpt, ← mul_assoc]
  simp only [qpt]
  --> ⊢ HI … (∑ x ∈ range 24, ∑ x_1 ∈ range 24, ∑ x_2 ∈ range 24, ∑ x_3 ∈ range 24, gG A x x_2 * gG A x_1 x_3 * u x x_1 * u x_2 x_3 * I6 c (p x x_1 + b) (p x_2 x_3 + b) (qd (pt (P x x_1)) (pt (P x_2 x_3))))
  refine (HI.sr fun i a => HI.sr fun j b => HI.sr fun k c => HI.sr fun l d => (I6H (p0 a b).1 (p0 c d).1 (p0 a b).2 (p0 c d).2 (pt (P i j)) (pt (P k l))).k _).cg (fun z => ?_) rfl
  --> z : Space × Space
  --> ⊢ … = ∑ i ∈ range 24, ∑ i_1 ∈ range 24, ∑ i_2 ∈ range 24, ∑ i_3 ∈ range 24, gG A i i_2 * gG A i_1 i_3 * u i i_1 * u i_2 i_3 * (ga (p i i_1 + b) (pt (P i i_1)) z.1 * ga (p i_2 i_3 + b) (pt (P i_2 i_3)) z.2 * rexp (-c * qd z.1 z.2))
  simp only [G, sq, sum_mul_sum]; simp only [sum_mul]
  --> ⊢ ∑ x ∈ range 24, ∑ x_1 ∈ range 24, ∑ x_2 ∈ range 24, ∑ i ∈ range 24, gG A x x_2 * bg (cix A x) z.1 * bg (cix A x_2) z.2 * (gG A x_1 i * bg (cix A x_1) z.1 * bg (cix A i) z.2) * … = …
  refine src fun i a => src fun j b => src fun k f => src fun l d => ?_
  --> k✝ : ∀ p < 24, 0 < 2 * ba (cix A p) + b✝ ∧ 0 < 2 * ba (cix A p) + b✝ + 2 * c
  --> p0 : ∀ {i j : ℕ}, i < 24 → j < 24 → 0 < p i j + b✝ ∧ 0 < p i j + b✝ + 2 * c
  --> e : ∀ {i j : ℕ}, i < 24 → j < 24 → ∀ (x : Space), bg (cix A i) x * bg (cix A j) x * ga b✝ (RN A) x = u i j * ga (p i j + b✝) (pt (P i j)) x
  --> i : ℕ;  a : i < 24;  j : ℕ;  b : j < 24;  k : ℕ;  f : k < 24;  l : ℕ;  d : l < 24
  --> ⊢ gG A i k * bg (cix A i) z.1 * bg (cix A k) z.2 * (gG A j l * bg (cix A j) z.1 * bg (cix A l) z.2) * (rexp (-c * qd z.1 z.2) * ga b✝ (RN A) z.1 * ga b✝ (RN A) z.2) = gG A i k * gG A j l * u i j * u k l * (ga (p i j + b✝) (pt (P i j)) z.1 * ga (p k l + b✝) (pt (P k l)) z.2 * rexp (-c * qd z.1 z.2))
  linear_combination gG A i k*gG A j l*exp (-c*qd z.1 z.2)*congrArg₂ (·*·) (e a b z.1) (e f d z.2)
lemma coreA {f : BV XX} (p : Anti up f) (q : Anti upᶜ f) (f1 : ip f f = 1) : ∃ z v, HI z v ∧ cC A+ob up upᶜ f (PH A) (GA A) ≤ v ∧ ∀ x, z x ≤ ∑ i ∈ up, ∑ j ∈ upᶜ, (kk A (x i) (x j))⁻¹*f.1 x^2 := by
  obtain ⟨n0, e0, u0, c⟩ := F.core A h
  --> n0 : 0 < phn A;  e0 : 0 < ke A;  u0 : 0 ≤ cU A
  --> c : ∀ p < 24, cix A p < nb ∧ kb A < 2 * ba (cix A p) ∧ ∀ l < kL A, 0 < ba (cix A p) + kc A l
  have n1 : ip (PH A) (PH A) = 1 := by
    have : PH A = (√(phn A))⁻¹•lc nb bb (ph0 A) := by simp only [PH, lc, ph, smul_sum, smul_smul, inv_mul_eq_div]
    rw [this, ipkl, ipkr, SSl F, ← phn]; field_simp; /-> ⊢ phn A = √(phn A) ^ 2 -/ rw [Real.sq_sqrt n0.le]
  have K : HI (fun z : Space × Space => kk A z.1 z.2*(∑ l ∈ range 4, (gv A l).1 z.1*(gv A l).1 z.2)^2) (kap A) := by
    refine ((HI.sr fun l a => (J6H F h (c := kc A l) (b := 0) fun p e => ⟨by linarith [F.bas _ (c p e).1], by linarith [(c p e).2.2 l a]⟩).k (kw A l)).add ((J6H F h (c := 0) (b := -kb A) fun p e => by constructor <;> linarith [(c p e).2.1]).k _)).cg (fun z => ?_) rfl
    --> z : Space × Space
    --> ⊢ … = ∑ i ∈ range (kL A), kw A i * ((∑ l ∈ range 4, ↑(gv A l) z.1 * ↑(gv A l) z.2) ^ 2 * (rexp (-kc A i * qd z.1 z.2) * ga 0 (RN A) z.1 * ga 0 (RN A) z.2)) + rexp (-kb A * cR A ^ 2) / kd A * ((∑ l ∈ range 4, ↑(gv A l) z.1 * ↑(gv A l) z.2) ^ 2 * (rexp (-0 * qd z.1 z.2) * ga (-kb A) (RN A) z.1 * ga (-kb A) (RN A) z.2))
    generalize (∑ l ∈ range 4, (gv A l).1 z.1*(gv A l).1 z.2)^2 = G
    --> G : ℝ
    --> ⊢ kk A z.1 z.2 * G = ∑ i ∈ range (kL A), kw A i * (G * …) + rexp (-kb A * cR A ^ 2) / kd A * (G * …)
    simp only [kk, kr, add_mul, sum_mul, ga, neg_zero, zero_mul, Real.exp_zero]; /-> ⊢ ∑ i ∈ range (kL A), kw A i * rexp (-kc A i * qd z.1 z.2) * G + rexp (-kb A * cR A ^ 2) / kd A * (rexp (- -kb A * qd z.1 (RN A)) * rexp (- -kb A * qd z.2 (RN A))) * G = ∑ x ∈ range (kL A), kw A x * (G * (rexp (-kc A x * qd z.1 z.2) * 1 * 1)) + rexp (-kb A * cR A ^ 2) / kd A * (G * (1 * rexp (- -kb A * qd z.1 (RN A)) * rexp (- -kb A * qd z.2 (RN A)))) -/ congr 1 <;> scg <;> ring
  have d : Disjoint up upᶜ := disjoint_compl_right
  choose! z a b using fun i (x : i ∈ up) j (y : j ∈ upᶜ) => core4 (PH A) f (disjoint_iff_ne.1 d _ x _ y) n1 4 (gv A) (kk0 F h) K
  --> z : Fin 24 → Fin 24 → (Fin 24 → Space) → ℝ
  --> a : ∀ i ∈ up, ∀ j ∈ upᶜ, HI (z i j) (2 * ∑ l ∈ range 4, ip f ((eo i (PH A) (gv A l)) ((eo j (PH A) (gv A l)) f)) - ip f ((eo i (PH A) (PH A)) ((eo j (PH A) (PH A)) f)) * kap A)
  --> b : ∀ i ∈ up, ∀ j ∈ upᶜ, ∀ (x : Fin 24 → Space), z i j x ≤ (kk A (x i) (x j))⁻¹ * ↑f x ^ 2
  refine ⟨_, _, HI.sum up fun i x => HI.sum upᶜ fun j y => a i x j y, ?_, fun X => sum_le_sum fun i x => sum_le_sum fun j y => b i x j y X⟩
  --> ⊢ cC A + ob up upᶜ f (PH A) (GA A) ≤ ∑ i ∈ up, ∑ i_1 ∈ upᶜ, (2 * ∑ l ∈ range 4, ip f ((eo i (PH A) (gv A l)) ((eo i_1 (PH A) (gv A l)) f)) - ip f ((eo i (PH A) (PH A)) ((eo i_1 (PH A) (PH A)) f)) * kap A)
  have E u v : ∑ i ∈ up, ∑ j ∈ upᶜ, ip f (eo i u v (eo j u v f)) = ip f (Eo up u v (Eo upᶜ u v f)) := by simp only [Eo, LinearMap.sum_apply, map_sum, ipSr]; /-> ⊢ ∑ i ∈ up, ∑ j ∈ upᶜ, ip f ((eo i u v) ((eo j u v) f)) = ∑ x ∈ upᶜ, ∑ i ∈ up, ip f ((eo i u v) ((eo x u v) f)) -/ exact sum_comm
  have C l := core2 (PH A) (gv A l) p q d n1 f1 (a := ca A l) (b := cb A l) e0 (SSl F _ _) (by rw [gv, SSl F]; /-> l : ℕ  ⊢ ∑ i ∈ range nb, gd A l i * ∑ j ∈ range nb, gd A l j * SS i j - ca A l ^ 2 = cb A l -/ rfl)
  --> C : ∀ (l : ℕ), 2 * ca A l ^ 2 * ip f ((Eo up (PH A) (PH A)) ((Eo upᶜ (PH A) (PH A)) f)) + 2 * ca A l * ob up upᶜ f (PH A) (gv A l) - 2 * ca A l ^ 2 * ob up upᶜ f (PH A) (PH A) - (2 * |ca A l| * √(cb A l) + cb A l / ke A / 2) * (2 - ob up upᶜ f (PH A) (PH A)) - cb A l * ke A ≤ 2 * ip f ((Eo up (PH A) (gv A l)) ((Eo upᶜ (PH A) (gv A l)) f))
  have D := mul_le_mul_of_nonneg_left (core3 (PH A) p q d n1 f1) u0
  --> D : cU A * (ob up upᶜ f (PH A) (PH A) - 1) ≤ cU A * ip f ((Eo up (PH A) (PH A)) ((Eo upᶜ (PH A) (PH A)) f))
  have L (a : ℝ) v w : ob up upᶜ f (PH A) (a•v+w) = a*ob up upᶜ f (PH A) v+ob up upᶜ f (PH A) w := by simp only [ob, Elin, ipar, ipkr]; /-> ⊢ a * ip f ((Eo up (PH A) v) f) + ip f ((Eo up (PH A) w) f) + (a * ip f ((Eo upᶜ (PH A) v) f) + ip f ((Eo upᶜ (PH A) w) f)) = a * (ip f ((Eo up (PH A) v) f) + ip f ((Eo upᶜ (PH A) v) f)) + (ip f ((Eo up (PH A) w) f) + ip f ((Eo upᶜ (PH A) w) f)) -/ ring
  have : GA A = (2*ca A 0)•gv A 0+((2*ca A 1)•gv A 1+((2*ca A 2)•gv A 2+((2*ca A 3)•gv A 3+((cZ A-kap A-1)•PH A+PH A)))) := by
    simp only [GA, gv, PH, lc, smul_sum, ← sum_add_distrib]; scg; simp only [Numerics.gam, sum_range_succ, sum_range_zero]; /-> x✝ : x✝¹ ∈ range nb  ⊢ (0 + 2 * ca A 0 * gd A 0 x✝¹ + 2 * ca A 1 * gd A 1 x✝¹ + 2 * ca A 2 * gd A 2 x✝¹ + 2 * ca A 3 * gd A 3 x✝¹ + (cZ A - kap A) * ph A x✝¹) • bb x✝¹ = (2 * ca A 0) • gd A 0 x✝¹ • bb x✝¹ + ((2 * ca A 1) • gd A 1 x✝¹ • bb x✝¹ + ((2 * ca A 2) • gd A 2 x✝¹ • bb x✝¹ + ((2 * ca A 3) • gd A 3 x✝¹ • bb x✝¹ + ((cZ A - kap A - 1) • ph A x✝¹ • bb x✝¹ + ph A x✝¹ • bb x✝¹)))) -/ module
  simp only [this, L, cC, cU, cZ, sum_range_succ, sum_range_zero, zero_add, sum_sub_distrib, ← mul_sum, ← sum_mul, sum_add_distrib, E] at D ⊢
  --> D : (2 * (ca A 0 ^ 2 + ca A 1 ^ 2 + ca A 2 ^ 2 + ca A 3 ^ 2) - kap A) * (ob up upᶜ f (PH A) (PH A) - 1) ≤ (2 * (ca A 0 ^ 2 + ca A 1 ^ 2 + ca A 2 ^ 2 + ca A 3 ^ 2) - kap A) * …
  --> ⊢ (long)
  linear_combination C 0+C 1+C 2+C 3+D
end
lemma kk2 {x y s t} (p : Sok x s) (q : Sok y t) (e : x ≠ y) : ∑ A ∈ range 3, (kk A x y)⁻¹ ≤ ∑ A ∈ range 3, kd A+(1/‖x-y‖-Kc (s+t) (qd x y)) := by
  refine (srl fun A h => kk1 F h p q e).trans ?_
  --> ⊢ ∑ i ∈ range 3, (kd i + if qd x (RN i) ≤ cR i ^ 2 then 1 / ‖x - y‖ - Kc (s + t) (qd x y) else 0) ≤ …
  have S := Sr0 (norm_sub_pos_iff.2 e) (s+t); rw [← qdn] at S
  --> S : 0 ≤ 1 / ‖x - y‖ - Kc (s + t) (qd x y)
  have D A B (a : A < 3) (b : B < A) (u : qd x (RN A) ≤ cR A^2) (v : qd x (RN B) ≤ cR B^2) : False := by
    have : _ < qd (RN A) (RN B) := ((F.disj A a).2 B b).trans_eq (qpt ..)
    --> this : (cR A + cR B) ^ 2 < qd (RN A) (RN B)
    rw [qdc] at u; rw [qdn] at u v this
    --> u : ‖RN A - x‖ ^ 2 ≤ cR A ^ 2;  v : ‖x - RN B‖ ^ 2 ≤ cR B ^ 2
    --> this : (cR A + cR B) ^ 2 < ‖RN A - RN B‖ ^ 2
    exact this.not_ge (pow_le_pow_left₀ (norm_nonneg _) ((norm_sub_le_norm_sub_add_norm_sub _ x _).trans (add_le_add (abs_le_of_sq_le_sq' u (F.disj A a).1).2 (abs_le_of_sq_le_sq' v (F.disj B (by omega)).1).2)) 2)
  simp only [sum_range_succ, sum_range_zero]
  --> ⊢ 0 + (kd 0 + if qd x (RN 0) ≤ cR 0 ^ 2 then 1 / ‖x - y‖ - Kc (s + t) (qd x y) else 0) + (kd 1 + if qd x (RN 1) ≤ cR 1 ^ 2 then 1 / ‖x - y‖ - Kc (s + t) (qd x y) else 0) + (kd 2 + if qd x (RN 2) ≤ cR 2 ^ 2 then 1 / ‖x - y‖ - Kc (s + t) (qd x y) else 0) ≤ 0 + kd 0 + kd 1 + kd 2 + (1 / ‖x - y‖ - Kc (s + t) (qd x y))
  split_ifs <;> first | linarith | exact (D 1 0 (by omega) (by omega) ‹_› ‹_›).elim | exact (D 2 0 (by omega) (by omega) ‹_› ‹_›).elim | exact (D 2 1 (by omega) (by omega) ‹_› ‹_›).elim
lemma onsager (x : XX) (e : ∀ i j, i ≠ j → x i ≠ x j) : ∑ A ∈ range 3, ∑ i ∈ up, ∑ j ∈ upᶜ, (kk A (x i) (x j))⁻¹ ≤ Vee x+∑ i, GS 16 (x i)+Dsig/2+144*∑ A ∈ range 3, kd A := by
  choose s a b using fun i => good F (by omega) F.phi (x i)
  --> s : Fin 24 → ℝ;  a : ∀ (i : Fin 24), Sok (x i) (s i)
  --> b : ∀ (i : Fin 24), 0 ≤ GS 16 (x i) + if 16 = 16 then Ph (ln 15) (s i) (x i) - Kc (s i + s i) 0 / 2 else 0
  let S i j := 1/‖x i-x j‖-Kc (s i+s j) (qd (x i) (x j))+if i = j then Kc (s i+s i) 0 else 0
  have S0 i j : 0 ≤ S i j := by
    by_cases h : i = j; /-> h : i = j -/ simp [S, h, qd]
    --> h : ¬i = j
    simpa only [S, h, if_false, add_zero, qdn] using Sr0 (norm_sub_pos_iff.2 (e i j h)) _
  have Ss i j : S i j = S j i := by
    by_cases h : i = j; rw [h]
    --> h : ¬i = j
    simp only [S, h, Ne.symm h, if_false]; /-> ⊢ 1 / ‖x i - x j‖ - Kc (s i + s j) (qd (x i) (x j)) + 0 = 1 / ‖x j - x i‖ - Kc (s j + s i) (qd (x j) (x i)) + 0 -/ rw [norm_sub_rev, qdc, add_comm (s i)]
  have A : ∑ i ∈ up, ∑ j ∈ upᶜ, ∑ A ∈ range 3, (kk A (x i) (x j))⁻¹ ≤ ∑ i ∈ up, ∑ j ∈ upᶜ, (∑ A ∈ range 3, kd A+S i j) := sum_le_sum fun i u => sum_le_sum fun j v => by
    --> i : Fin 24;  u : i ∈ up;  j : Fin 24;  v : j ∈ upᶜ
    --> ⊢ ∑ A ∈ range 3, (kk A (x i) (x j))⁻¹ ≤ ∑ A ∈ range 3, kd A + S i j
    have h := disjoint_iff_ne.1 disjoint_compl_right _ u _ v
    --> h : i ≠ j
    simpa only [S, h, if_false, add_zero] using kk2 F (a i) (a j) (e i j h)
  simp only [sum_add_distrib, sum_const, show #up = 12 by decide, show #upᶜ = 12 by decide, nsmul_eq_mul, Nat.cast_ofNat] at A
  --> A : … ≤ 12 * (12 * ∑ A ∈ range 3, kd A) + ∑ x ∈ up, ∑ x_1 ∈ upᶜ, S x x_1
  simp only [sum_comm (t := range 3)] at A
  --> A : ∑ y ∈ range 3, ∑ x_1 ∈ up, ∑ x_2 ∈ upᶜ, (kk y (x x_1) (x x_2))⁻¹ ≤ …
  have B : 2*∑ i ∈ up, ∑ j ∈ upᶜ, S i j ≤ ∑ i, ∑ j, S i j := by
    simp only [← sum_add_sum_compl up, sum_add_distrib]
    --> ⊢ 2 * ∑ i ∈ up, ∑ j ∈ upᶜ, S i j ≤ ∑ x ∈ up, ∑ j ∈ up, S x j + ∑ i ∈ up, ∑ j ∈ upᶜ, S i j + (∑ x ∈ upᶜ, ∑ j ∈ up, S x j + ∑ i ∈ upᶜ, ∑ j ∈ upᶜ, S i j)
    have p (t : Finset _) : 0 ≤ ∑ i ∈ t, ∑ j ∈ t, S i j := sum_nonneg fun _ _ => sum_nonneg fun _ _ => S0 _ _
    have : ∑ i ∈ upᶜ, ∑ j ∈ up, S i j = ∑ i ∈ up, ∑ j ∈ upᶜ, S i j := by rw [sum_comm]; scg; /-> x✝³ : Fin 24;  x✝² : x✝³ ∈ up;  x✝¹ : Fin 24;  x✝ : x✝¹ ∈ upᶜ  ⊢ S x✝¹ x✝³ = S x✝³ x✝¹ -/ exact Ss _ _
    linarith [p up, p upᶜ]
  conv_rhs at B => simp only [S, sum_add_distrib, sum_sub_distrib, sum_ite_eq, mem_univ, if_true]
  --> B : 2 * ∑ i ∈ up, ∑ j ∈ upᶜ, S i j ≤ ∑ x_1, ∑ x_2, 1 / ‖x x_1 - x x_2‖ - ∑ x_1, ∑ x_2, Kc (s x_1 + s x_2) (qd (x x_1) (x x_2)) + ∑ x, Kc (s x + s x) 0
  have C := sum_nonneg (s := univ) fun i _ => b i
  --> C : 0 ≤ ∑ i, (GS 16 (x i) + if 16 = 16 then Ph (ln 15) (s i) (x i) - Kc (s i + s i) 0 / 2 else 0)
  simp only [if_true, sum_add_distrib, sum_sub_distrib, ← sum_div, Ph] at C
  --> C : 0 ≤ ∑ x_1, GS 16 (x x_1) + (∑ x_1, ∑ l ∈ range (ln 15), co 15 l * Kc (s x_1 + 1 / va 15 l) (qd (x x_1) (VC 15 l)) - (∑ i, Kc (s i + s i) 0) / 2)
  have D := KcPD (univ.disjSum (range (ln 15))) (Sum.elim (fun _ => -1) (co 15)) (Sum.elim s (1/va 15 ·)) (Sum.elim x (VC 15)) (by rintro (i | l) h; /-> i : Fin 24;  h : Sum.inl i ∈ univ.disjSum (range (ln 15))  ⊢ 0 < Sum.elim s (fun x => 1 / va 15 x) (Sum.inl i) -/ exacts [(a i).1, one_div_pos.2 (F.one.2.2.2 l (by simpa using h))])
  --> D : 0 ≤ ∑ i ∈ univ.disjSum (range (ln 15)), ∑ j ∈ univ.disjSum (range (ln 15)), Sum.elim (fun x => -1) (co 15) i * Sum.elim (fun x => -1) (co 15) j * Kc (Sum.elim s (fun x => 1 / va 15 x) i + Sum.elim s (fun x => 1 / va 15 x) j) (qd (Sum.elim x (VC 15) i) (Sum.elim x (VC 15) j))
  simp only [sum_disjSum, Sum.elim_inl, Sum.elim_inr, sum_add_distrib, neg_mul, mul_neg, one_mul, mul_one, sum_neg_distrib, neg_neg] at D
  --> D : 0 ≤ -(-∑ x_1, ∑ x_2, Kc (s x_1 + s x_2) (qd (x x_1) (x x_2)) + ∑ x_1 ∈ range (ln 15), ∑ x_2, co 15 x_1 * Kc (1 / va 15 x_1 + s x_2) (qd (VC 15 x_1) (x x_2))) + (-∑ x_1, ∑ x_2 ∈ range (ln 15), co 15 x_2 * Kc (s x_1 + 1 / va 15 x_2) (qd (x x_1) (VC 15 x_2)) + ∑ x ∈ range (ln 15), ∑ x_1 ∈ range (ln 15), co 15 x * co 15 x_1 * Kc (1 / va 15 x + 1 / va 15 x_1) (qd (VC 15 x) (VC 15 x_1)))
  rw [sum_comm (s := range _) (t := univ)] at D
  --> D : 0 ≤ -(… + ∑ y, ∑ x_1 ∈ range (ln 15), co 15 x_1 * Kc (1 / va 15 x_1 + s y) (qd (VC 15 x_1) (x y))) + …
  simp only [qdc (VC _ _) (x _), add_comm (1/va _ _) (s _)] at D
  --> D : 0 ≤ -(… + …) + (-∑ x_1, ∑ x_2 ∈ range (ln 15), co 15 x_2 * Kc (s x_1 + 1 / va 15 x_2) (qd (x x_1) (VC 15 x_2)) + …)
  simp only [Dsig, KKe, pq, qpt, Vee]; simp only [VC] at C D; linarith
lemma lower {j : ℕ} (b : j < 4) {τ : ℝ} (c : 0 ≤ τ) (d : 0 ≤ 1-τ) {t} (ht : 1.6+(j+τ)/5 = t) {ψ} (h : (Mol t).IsState ψ) : (1-τ)*EL j+τ*EL (j+1)+Rep' t ≤ (Mol t).energy ψ := by
  obtain ⟨sm, cp, pa, n1⟩ := h
  --> sm : ContDiff ℝ (↑⊤) ψ;  cp : HasCompactSupport ψ;  pa : (Mol t).Allowed ψ
  --> n1 : ∫ (x : Fin 24 → Space), ψ x ^ 2 = 1
  have ct := sm.continuous
  --> ct : Continuous ψ
  have bi := BI.cs ct cp
  --> bi : BI ψ
  let f : BV XX := ⟨ψ, bi⟩
  have N : HI _ 1 := ⟨bi.sq.i, n1⟩
  --> N : HI (fun x => ψ x ^ 2) 1
  have f1 := (ipH f f).eq N fun _ => (sq _).symm
  --> f1 : ip f f = 1
  have p : Anti up f := anti f fun i a j b e => pa i j e (by simp [up] at a b; /-> b✝ : j✝ < 4;  ht : 1.6 + (↑j✝ + τ) / 5 = t;  i j : Fin 24;  e : i ≠ j;  a : ↑i < 12;  b : ↑j < 12  ⊢ ↑i < 12 ↔ ↑j < 12 -/ omega)
  have q : Anti upᶜ f := anti f fun i a j b e => pa i j e (by simp [up] at a b; /-> b✝ : j✝ < 4;  ht : 1.6 + (↑j✝ + τ) / 5 = t;  i j : Fin 24;  e : i ≠ j;  a : 12 ≤ ↑i;  b : 12 ≤ ↑j  ⊢ ↑i < 12 ↔ ↑j < 12 -/ omega)
  have T i : BI fun x => ∑ d, Dp ψ i d x^2 := BI.sum fun d _ => (BI.cs (DpC sm i d) (cp.fderiv_apply ℝ _)).sq
  have H i := ((((T i).h.k (1/2)).sub (hI (intV ct cp i t))).add ((((Bd.c (par 0+∑ A ∈ range 7, lc0 A)).add ((GSB F (v := 16) (by omega)).k (-1))).at i).bi bi.sq).h).i
  --> H : ∀ (i : Fin 24), Integrable (fun x => 1 / 2 * ∑ d, Dp ψ i d x ^ 2 - Vn t (x i) * ψ x ^ 2 + (par 0 + ∑ A ∈ range 7, lc0 A + -1 * GS 16 (x i)) * ψ x ^ 2) volume
  have O u v := (HI.su fun i => eoH i u v f f w1H).cg (b := ob up upᶜ f u v) (fun _ => rfl) (by simp only [ob, Eo, LinearMap.sum_apply, ipSr, mul_one, sum_add_sum_compl])
  --> O : ∀ (u v : ↥(BV Space)), HI (fun x => ∑ i, w1 (x i) * (_root_.ct i u f x * _root_.ct i v f x)) (ob up upᶜ f u v)
  have Q s := (((HI.su fun i => (ipH f f).sl w1H i).k (de s)).add (HI.sr (n := nW) fun b _ => O (WW s b) (WW s b))).add (HI.sr (n := 3) fun A _ => O (PH A) (GA A))
  --> Q : ∀ (s : ℕ), HI (fun x => (de s * ∑ i, w1 (x i) * ∫ (y : Space), ↑f (update x i y) * ↑f (update x i y)) + ∑ i ∈ range nW, ∑ i_1, w1 (x i_1) * (_root_.ct i_1 (WW s i) f x * _root_.ct i_1 (WW s i) f x) + ∑ i ∈ range 3, ∑ i_1, w1 (x i_1) * (_root_.ct i_1 (PH i) f x * _root_.ct i_1 (GA i) f x)) (de s * ∑ i, ip f f * 1 + ∑ i ∈ range nW, ob up upᶜ f (WW s i) (WW s i) + ∑ i ∈ range 3, ob up upᶜ f (PH i) (GA i))
  have A := (((HI.su fun i => (hI (H i)).sl w1H i).add ((Q j).k (1-τ))).add ((Q (j+1)).k τ)).pos fun x => by
    --> x : Fin 24 → Space  ⊢ (long)
    simp only [sum_comm (s := range _) (t := univ), mul_sum (s := (univ : Finset (Fin 24))), ← sum_add_distrib (s := (univ : Finset (Fin 24)))]
    refine sum_nonneg fun i _ => ?_
    --> i : Fin 24;  x✝ : i ∈ univ  ⊢ (long)
    let g : BV Space := ⟨_, slI ct cp x i⟩
    have S : Sm g.1 _ := ⟨g.2, fun d => slI (DpC sm i d) (cp.fderiv_apply ℝ _) x i, fun d => DpL sm i d x⟩
    --> S : Sm ↑g fun d y => Dp ψ i d (update x i y)  ⊢ (long)
    have u := one F S b c d; rw [ht] at u
    --> u : (((1 - τ) * Qf j ↑g fun d y => Dp ψ i d (update x i y)) + τ * Qf (j + 1) ↑g fun d y => Dp ψ i d (update x i y)) ≤ ∫ (x_1 : Space), 1 / 2 * gq (fun d y => Dp ψ i d (update x i y)) x_1 - Vn t x_1 * ↑g x_1 ^ 2 + (par 0 + ∑ A ∈ range 7, lc0 A + -1 * GS 16 x_1) * ↑g x_1 ^ 2
    --> ⊢ (long)
    have v := mul_nonneg d (sharp F (s := j) (by omega) S); have w := mul_nonneg c (sharp F (s := j+1) (by omega) S)
    --> v : 0 ≤ (1 - τ) * ((Qf j ↑g fun d y => Dp ψ i d (update x i y)) + de j * ip g g + ∑ b ∈ range nW, ip (WW j b) g * ip (WW j b) g + ∑ A ∈ range 3, ip (PH A) g * ip (GA A) g)
    --> w : 0 ≤ τ * ((Qf (j + 1) ↑g fun d y => Dp ψ i d (update x i y)) + de (j + 1) * ip g g + ∑ b ∈ range nW, ip (WW (j + 1) b) g * ip (WW (j + 1) b) g + ∑ A ∈ range 3, ip (PH A) g * ip (GA A) g)
    --> ⊢ (long)
    have : 0 ≤ w1 (x i) := Nn0 one_pos ..
    simp only [← mul_sum, Function.update_self, ip, _root_.ct, gq, g, f] at u v w ⊢
    --> v : 0 ≤ (1 - τ) * ((((Qf j (fun y => ψ (update x i y)) fun d y => Dp ψ i d (update x i y)) + de j * ∫ (x_1 : Space), ψ (update x i x_1) * ψ (update x i x_1)) + ∑ b ∈ range nW, (∫ (x_1 : Space), ↑(WW j b) x_1 * ψ (update x i x_1)) * ∫ (x_1 : Space), ↑(WW j b) x_1 * ψ (update x i x_1)) + ∑ A ∈ range 3, (∫ (x_1 : Space), ↑(PH A) x_1 * ψ (update x i x_1)) * ∫ (x_1 : Space), ↑(GA A) x_1 * ψ (update x i x_1))
    --> w : 0 ≤ τ * ((((Qf (j + 1) (fun y => ψ (update x i y)) fun d y => Dp ψ i d (update x i y)) + de (j + 1) * ∫ (x_1 : Space), ψ (update x i x_1) * ψ (update x i x_1)) + ∑ b ∈ range nW, (∫ (x_1 : Space), ↑(WW (j + 1) b) x_1 * ψ (update x i x_1)) * ∫ (x_1 : Space), ↑(WW (j + 1) b) x_1 * ψ (update x i x_1)) + ∑ A ∈ range 3, (∫ (x_1 : Space), ↑(PH A) x_1 * ψ (update x i x_1)) * ∫ (x_1 : Space), ↑(GA A) x_1 * ψ (update x i x_1))
    --> u : (((1 - τ) * Qf j (fun y => ψ (update x i y)) fun d y => Dp ψ i d (update x i y)) + τ * Qf (j + 1) (fun y => ψ (update x i y)) fun d y => Dp ψ i d (update x i y)) ≤ ∫ (x_1 : Space), 1 / 2 * ∑ x_2, Dp ψ i x_2 (update x i x_1) ^ 2 - Vn t x_1 * ψ (update x i x_1) ^ 2 + … * ψ (update x i x_1) ^ 2
    --> ⊢ (long)
    linear_combination w1 (x i)*(u+v+w)
  --> A : 0 ≤ ∑ i, (∫ (x : XX), 1 / 2 * ∑ d, Dp ψ i d x ^ 2 - Vn t (x i) * ψ x ^ 2 + (par 0 + ∑ A ∈ range 7, lc0 A + -1 * GS 16 (x i)) * ψ x ^ 2) * 1 + (1 - τ) * (de j * ∑ i, ip f f * 1 + ∑ i ∈ range nW, ob up upᶜ f (WW j i) (WW j i) + ∑ i ∈ range 3, ob up upᶜ f (PH i) (GA i)) + τ * (de (j + 1) * ∑ i, ip f f * 1 + ∑ i ∈ range nW, ob up upᶜ f (WW (j + 1) i) (WW (j + 1) i) + ∑ i ∈ range 3, ob up upᶜ f (PH i) (GA i))
  simp only [mul_one, f1, sum_const, card_univ, Fintype.card_fin, nsmul_eq_mul, Nat.cast_ofNat] at A
  --> A : 0 ≤ (∑ x, ∫ (x_1 : XX), 1 / 2 * ∑ d, Dp ψ x d x_1 ^ 2 - Vn t (x_1 x) * ψ x_1 ^ 2 + (par 0 + ∑ A ∈ range 7, lc0 A + -1 * GS 16 (x_1 x)) * ψ x_1 ^ 2) + (1 - τ) * (de j * 24 + … + …) + τ * (de (j + 1) * 24 + … + …)
  have B s (h : s < 5) : ∑ b ∈ range nW, ob up upᶜ f (WW s b) (WW s b) ≤ 2*∑ b ∈ range nW, Wn s b := by
    rw [mul_sum]; refine srl fun b _ => ?_
    --> b : ℕ;  x✝ : b < nW  ⊢ ob up upᶜ f (WW s b) (WW s b) ≤ 2 * Wn s b
    have u := (bes _ (p.id (WW s b))).2; have v := (bes _ (q.id (WW s b))).2
    --> u : ip f ((Eo up (WW s b) (WW s b)) f) ≤ ip (WW s b) (WW s b) * ip f f
    --> v : ip f ((Eo upᶜ (WW s b) (WW s b)) f) ≤ ip (WW s b) (WW s b) * ip f f
    rw [f1, show ip (WW s b) (WW s b) = Wn s b from lcc (Gme F h) _ _] at u v; unfold ob; /-> u : ip f ((Eo up (WW s b) (WW s b)) f) ≤ Wn s b * 1;  v : ip f ((Eo upᶜ (WW s b) (WW s b)) f) ≤ Wn s b * 1  ⊢ ip f ((Eo up (WW s b) (WW s b)) f) + ip f ((Eo upᶜ (WW s b) (WW s b)) f) ≤ 2 * Wn s b -/ linarith
  choose! z v z1 z2 z3 using fun A (h : A < 3) => coreA F h p q f1
  --> z : ℕ → XX → ℝ;  v : ℕ → ℝ;  z1 : ∀ A < 3, HI (z A) (v A)
  --> z2 : ∀ A < 3, cC A + ob up upᶜ f (PH A) (GA A) ≤ v A
  --> z3 : ∀ A < 3, ∀ (x : XX), z A x ≤ ∑ i ∈ up, ∑ j ∈ upᶜ, (kk A (x i) (x j))⁻¹ * ↑f x ^ 2
  have E : HI _ ((Mol t).energy ψ) := hI (f := fun x => kinetic (Mol t).mass ψ x+(Mol t).potential x*ψ x^2) ((((HI.su fun i => (T i).h.k (1/2))).add (((hI (int2 ct cp)).sub (HI.su fun i => hI (intV ct cp i t))).add (N.k (Rep' t)))).cg (fun x => by simp only [kine, pote, add_mul, sub_mul, sum_mul]) rfl).i
  --> E : HI (fun x => kinetic (Mol t).mass ψ x + (Mol t).potential x * ψ x ^ 2) ((Mol t).energy ψ)
  have C := ((HI.sr z1).add (HI.su fun i => hI (H i))).ale (E.add (N.k (∑ A ∈ range 3, cC A-E0-Rep' t))) (by
    --> ⊢ ∀ᵐ (x : XX), ∑ i ∈ range 3, z i x + ∑ i, (1 / 2 * ∑ d, Dp ψ i d x ^ 2 - Vn t (x i) * ψ x ^ 2 + (par 0 + ∑ A ∈ range 7, lc0 A + -1 * GS 16 (x i)) * ψ x ^ 2) ≤ kinetic (Mol t).mass ψ x + (Mol t).potential x * ψ x ^ 2 + (∑ A ∈ range 3, cC A - E0 - Rep' t) * ψ x ^ 2
    have : ∀ᵐ x : XX, ∀ i j, i ≠ j → x i ≠ x j := by simp only [ae_all_iff, eventually_imp_distrib_left]; /-> ⊢ ∀ (i i_1 : Fin 24), i ≠ i_1 → ∀ᵐ (x : XX), x i ≠ x i_1 -/ exact fun _ _ => neae
    filter_upwards [this] with x e
    --> x : XX;  e : ∀ (i j : Fin 24), i ≠ j → x i ≠ x j
    have u := srl fun A h => z3 A h x
    --> u : ∑ i ∈ range 3, z i x ≤ ∑ i ∈ range 3, ∑ i_1 ∈ up, ∑ j ∈ upᶜ, (kk i (x i_1) (x j))⁻¹ * ↑f x ^ 2
    simp only [kine, pote, E0, f, sum_add_distrib, sum_sub_distrib, ← sum_mul, ← mul_sum, sum_const, card_univ, Fintype.card_fin, nsmul_eq_mul, Nat.cast_ofNat] at u ⊢
    --> u : ∑ i ∈ range 3, z i x ≤ (∑ i ∈ range 3, ∑ i_1 ∈ up, ∑ i_2 ∈ upᶜ, (kk i (x i_1) (x i_2))⁻¹) * ψ x ^ 2
    --> ⊢ ∑ i ∈ range 3, z i x + (1 / 2 * ∑ i, ∑ d, Dp ψ i d x ^ 2 - (∑ i, Vn t (x i)) * ψ x ^ 2 + (24 * par 0 + 24 * ∑ A ∈ range 7, lc0 A + -1 * ∑ i, GS 16 (x i)) * ψ x ^ 2) ≤ 1 / 2 * ∑ i, ∑ d, Dp ψ i d x ^ 2 + (Vee x - ∑ i, Vn t (x i) + Rep' t) * ψ x ^ 2 + (∑ A ∈ range 3, cC A - (∑ A ∈ range 3, cC A - 144 * ∑ A ∈ range 3, kd A - Dsig / 2 - 24 * (par 0 + ∑ A ∈ range 7, lc0 A)) - Rep' t) * ψ x ^ 2
    linear_combination u+ψ x^2*onsager F x e)
  --> C : ∑ i ∈ range 3, v i + ∑ i, ∫ (x : XX), 1 / 2 * ∑ d, Dp ψ i d x ^ 2 - Vn t (x i) * ψ x ^ 2 + (par 0 + ∑ A ∈ range 7, lc0 A + -1 * GS 16 (x i)) * ψ x ^ 2 ≤ (Mol t).energy ψ + (∑ A ∈ range 3, cC A - E0 - Rep' t) * 1
  have D := srl z2; rw [sum_add_distrib] at D
  --> D : ∑ x ∈ range 3, cC x + ∑ x ∈ range 3, ob up upᶜ f (PH x) (GA x) ≤ ∑ i ∈ range 3, v i
  have := mul_le_mul_of_nonneg_left (B j (by omega)) d; have := mul_le_mul_of_nonneg_left (B (j+1) (by omega)) c
  --> this✝ : (1 - τ) * ∑ b ∈ range nW, ob up upᶜ f (WW j b) (WW j b) ≤ (1 - τ) * (2 * ∑ b ∈ range nW, Wn j b)
  --> this : τ * ∑ b ∈ range nW, ob up upᶜ f (WW (j + 1) b) (WW (j + 1) b) ≤ τ * (2 * ∑ b ∈ range nW, Wn (j + 1) b)
  unfold EL; /-> ⊢ (1 - τ) * (E0 - 24 * de j - 2 * ∑ b ∈ range nW, Wn j b) + τ * (E0 - 24 * de (j + 1) - 2 * ∑ b ∈ range nW, Wn (j + 1) b) + Rep' t ≤ (Mol t).energy ψ -/ linarith
end
end
section
open MeasureTheory Finset Filter Topology
open Real (exp exp_pos exp_add exp_le_exp pi_pos)
open scoped Real
noncomputable section
open Numerics hiding nuc gam
open Function (update)
lemma approx {t N K V} {ψ : XX → ℝ} (sm : ContDiff ℝ (⊤ : ℕ∞) ψ) (pa : Pauli 12 ψ) (n : HI (fun x => ψ x^2) N) (n0 : 0 < N) (k : HI (kinetic (Mol t).mass ψ) K) (v : HI (fun x => (Mol t).potential x*ψ x^2) V) {e} (he : (K+V)/N < e) : ∃ φ, (Mol t).IsState φ ∧ (Mol t).energy φ < e := by
  let b : ContDiffBump (0 : Space) := ⟨1, 2, one_pos, one_lt_two⟩
  obtain ⟨χ, χs, χc, χ0, χp⟩ : ∃ χ : XX → ℝ, ContDiff ℝ (⊤ : ℕ∞) χ ∧ HasCompactSupport χ ∧ χ 0 = 1 ∧ ∀ x (σ : Equiv.Perm (Fin 24)), χ (x ∘ σ) = χ x := by
    refine ⟨fun x => ∏ i, b (x i), contDiff_prod fun i _ => b.contDiff.comp (contDiff_apply _ _ i), .intro (isCompact_univ_pi fun _ => b.hasCompactSupport) fun x h => ?_, prod_eq_one fun _ _ => b.one_of_mem_closedBall (by simp [b]), fun x σ => Equiv.prod_comp σ fun i => b (x i)⟩
    --> x : XX;  h : x ∉ Set.univ.pi fun x => tsupport ↑b  ⊢ ∏ i, ↑b (x i) = 0
    simp only [Set.mem_univ_pi, not_forall] at h; obtain ⟨i, h⟩ := h
    --> i : Fin 24;  h : x i ∉ tsupport ↑b
    exact prod_eq_zero (mem_univ i) (image_eq_zero_of_notMem_tsupport h)
  let Ψ (r : ℝ) (x : XX) := χ (r•x)*ψ x
  have Ψs r : ContDiff ℝ (⊤ : ℕ∞) (Ψ r) := (χs.comp (contDiff_const_smul r)).mul sm
  have ΨD r i d x : Dp (Ψ r) i d x = r*Dp χ i d (r•x)*ψ x+χ (r•x)*Dp ψ i d x := by
    have : HasFDerivAt (Ψ r) _ x := ((χs.differentiable (by simp) (r•x)).hasFDerivAt.comp x ((hasFDerivAt_id x).const_smul r)).mul (sm.differentiable (by simp) x).hasFDerivAt
    --> this : HasFDerivAt (Ψ r) ((χ ∘ HSMul.hSMul r) x • fderiv ℝ ψ x + ψ x • fderiv ℝ χ (r • x) ∘SL (r • ContinuousLinearMap.id ℝ XX)) x
    simp [Dp, this.fderiv]; /-> ⊢ χ (r • x) * (fderiv ℝ ψ x) (Pi.single i (ev d)) + ψ x * (r * (fderiv ℝ χ (r • x)) (Pi.single i (ev d))) = r * (fderiv ℝ χ (r • x)) (Pi.single i (ev d)) * ψ x + χ (r • x) * (fderiv ℝ ψ x) (Pi.single i (ev d)) -/ ring
  have cχ := χs.continuous; have cψ := sm.continuous; have dχ := DpC χs; have dψ := DpC sm
  --> cχ : Continuous χ;  cψ : Continuous ψ;  dχ : ∀ (i : Fin 24) (d : Fin 3), Continuous (Dp χ i d)
  --> dψ : ∀ (i : Fin 24) (d : Fin 3), Continuous (Dp ψ i d)
  have bd {g : XX → ℝ} (c : Continuous g) (s : HasCompactSupport g) : ∃ C, ∀ x, g x^2 ≤ C := (BI.cs c s).sq.b.b.imp fun _ h x => le_of_abs_le (h x)
  obtain ⟨C, hC⟩ := bd cχ χc
  --> C : ℝ;  hC : ∀ (x : XX), χ x ^ 2 ≤ C
  choose D hD using fun i d => bd (dχ i d) (χc.fderiv_apply ℝ _)
  --> D : Fin 24 → Fin 3 → ℝ;  hD : ∀ (i : Fin 24) (d : Fin 3) (x : XX), Dp χ i d x ^ 2 ≤ D i d
  have B {f : XX → ℝ} r x : ‖χ ((r:ℝ)•x)^2*f x‖ ≤ C*‖f x‖ := by rw [norm_mul, Real.norm_of_nonneg (sq_nonneg _)]; gcongr; /-> ⊢ χ (r • x) ^ 2 ≤ C -/ exact hC _
  have A1 : ContinuousAt (fun r => ∫ x, Ψ r x^2) 0 := continuousAt_of_dominated (.of_forall fun r => ((Ψs r).continuous.pow 2).aestronglyMeasurable) (.of_forall fun r => ae_of_all _ fun x => by simp only [Ψ, mul_pow]; exact B (f := fun x => ψ x^2) r x) (n.i.norm.const_mul C) (ae_of_all _ fun x => Continuous.continuousAt (by simp only [Ψ]; /-> x : XX  ⊢ Continuous fun x_1 => (χ (x_1 • x) * ψ x) ^ 2 -/ fun_prop))
  have A2 : ContinuousAt (fun r => (Mol t).energy (Ψ r)) 0 := by
    have e r x : (Mol t).potential x*Ψ r x^2 = χ (r•x)^2*((Mol t).potential x*ψ x^2) := by simp only [Ψ]; /-> ⊢ (Mol t).potential x * (χ (r • x) * ψ x) ^ 2 = χ (r • x) ^ 2 * ((Mol t).potential x * ψ x ^ 2) -/ ring
    simp only [Particles.energy, e, kine, ΨD]
    --> ⊢ ContinuousAt (fun r => ∫ (x : Fin 24 → Space), ∑ x_1, 1 / 2 * ∑ x_2, (r * Dp χ x_1 x_2 (r • x) * ψ x + χ (r • x) * Dp ψ x_1 x_2 x) ^ 2 + χ (r • x) ^ 2 * ((Mol t).potential x * ψ x ^ 2)) 0
    refine continuousAt_of_dominated (.of_forall fun r => .add (Continuous.aestronglyMeasurable (by fun_prop)) (.mul (Continuous.aestronglyMeasurable (by fun_prop)) v.i.1)) ?_ (((n.k (∑ i, ∑ d, D i d)).add (k.k (2*C))).i.add (v.i.norm.const_mul C)) (ae_of_all _ fun x => Continuous.continuousAt (by fun_prop))
    --> ⊢ ∀ᶠ (x : ℝ) in 𝓝 0, ∀ᵐ (a : Fin 24 → Space), ‖∑ x_1, 1 / 2 * ∑ x_2, (x * Dp χ x_1 x_2 (x • a) * ψ a + χ (x • a) * Dp ψ x_1 x_2 a) ^ 2 + χ (x • a) ^ 2 * ((Mol t).potential a * ψ a ^ 2)‖ ≤ ((fun x => (∑ i, ∑ d, D i d) * ψ x ^ 2 + 2 * C * kinetic (Mol t).mass ψ x) + fun x => C * ‖(Mol t).potential x * ψ x ^ 2‖) a
    filter_upwards [Icc_mem_nhds (a := (-1:ℝ)) (b := 1) (by simp) (by simp)] with r h
    --> r : ℝ;  h : r ∈ Set.Icc (-1) 1
    --> ⊢ ∀ᵐ (a : Fin 24 → Space), ‖∑ x, 1 / 2 * ∑ x_1, (r * Dp χ x x_1 (r • a) * ψ a + χ (r • a) * Dp ψ x x_1 a) ^ 2 + χ (r • a) ^ 2 * ((Mol t).potential a * ψ a ^ 2)‖ ≤ …
    refine ae_of_all _ fun x => norm_add_le_of_le ?_ (B (f := fun x => (Mol t).potential x*ψ x^2) r x)
    --> x : Fin 24 → Space
    --> ⊢ ‖∑ x_1, 1 / 2 * ∑ x_2, (r * Dp χ x_1 x_2 (r • x) * ψ x + χ (r • x) * Dp ψ x_1 x_2 x) ^ 2‖ ≤ … x
    rw [Real.norm_of_nonneg (by positivity)]; simp only [kine, mul_sum, sum_mul, ← sum_add_distrib]
    --> ⊢ ∑ x_1, ∑ i, 1 / 2 * (r * Dp χ x_1 i (r • x) * ψ x + χ (r • x) * Dp ψ x_1 i x) ^ 2 ≤ ∑ x_1, ∑ x_2, (D x_1 x_2 * ψ x ^ 2 + 2 * C * (1 / 2 * Dp ψ x_1 x_2 x ^ 2))
    refine sum_le_sum fun i _ => sum_le_sum fun d _ => ?_
    --> i : Fin 24;  x✝¹ : i ∈ univ;  d : Fin 3;  x✝ : d ∈ univ
    --> ⊢ 1 / 2 * (r * Dp χ i d (r • x) * ψ x + χ (r • x) * Dp ψ i d x) ^ 2 ≤ D i d * ψ x ^ 2 + 2 * C * (1 / 2 * Dp ψ i d x ^ 2)
    have h : r^2 ≤ 1 := by nlinarith [h.1, h.2]
    linear_combination sq_nonneg (r*Dp χ i d (r•x)*ψ x-χ (r•x)*Dp ψ i d x)/2+(Dp χ i d (r•x)*ψ x)^2*h+ψ x^2*hD i d (r•x)+Dp ψ i d x^2*hC (r•x)
  have z : Ψ 0 = ψ := by simp [Ψ, χ0]
  have T1 := A1.tendsto; have T2 := A2.tendsto
  --> T1 : Tendsto (fun r => ∫ (x : XX), Ψ r x ^ 2) (𝓝 0) (𝓝 (∫ (x : XX), Ψ 0 x ^ 2))
  --> T2 : Tendsto (fun r => (Mol t).energy (Ψ r)) (𝓝 0) (𝓝 ((Mol t).energy (Ψ 0)))
  rw [z] at T1 T2; rw [n.e] at T1; rw [show (Mol t).energy ψ = K+V from (k.add v).e] at T2
  --> T1 : Tendsto (fun r => ∫ (x : XX), Ψ r x ^ 2) (𝓝 0) (𝓝 N)
  --> T2 : Tendsto (fun r => (Mol t).energy (Ψ r)) (𝓝 0) (𝓝 (K + V))
  obtain ⟨r, r0, p, q⟩ := ((T1.eventually_const_lt n0).and ((T2.div T1 n0.ne').eventually_lt_const he)).exists_gt
  --> r : ℝ;  r0 : 0 < r;  p : 0 < ∫ (x : XX), Ψ r x ^ 2
  --> q : ((fun r => (Mol t).energy (Ψ r)) / fun r => ∫ (x : XX), Ψ r x ^ 2) r < e
  obtain ⟨c, hc⟩ : ∃ c : ℝ, c^2 = (∫ x, Ψ r x^2)⁻¹ := ⟨_, Real.sq_sqrt (inv_pos.2 p).le⟩
  refine ⟨fun x => c*Ψ r x, ⟨contDiff_const.mul (Ψs r), ((χc.comp_smul r0.ne').mul_right).mul_left, fun i j a b x => ?_, ?_⟩, lt_of_eq_of_lt ?_ q⟩
  --> i j : Fin 24;  a : i ≠ j;  b : ↑i < 12 ↔ ↑j < 12;  x : Fin 24 → Space
  --> ⊢ (fun x => c * Ψ r x) (x ∘ ⇑(Equiv.swap i j)) = -(fun x => c * Ψ r x) x
  · simp only [Ψ, pa i j a b x, show χ (r•x ∘ Equiv.swap i j) = _ from χp (r•x) (Equiv.swap i j)]; /-> ⊢ c * (χ (r • x) * -ψ x) = -(c * (χ (r • x) * ψ x)) -/ ring
  --> ⊢ ∫ (x : Fin 24 → Space), (fun x => c * Ψ r x) x ^ 2 = 1
  · simp only [mul_pow, integral_const_mul, hc, inv_mul_cancel₀ p.ne']
  --> ⊢ ((Mol t).energy fun x => c * Ψ r x) = ((fun r => (Mol t).energy (Ψ r)) / fun r => ∫ (x : XX), Ψ r x ^ 2) r
  · rw [Pi.div_apply, div_eq_inv_mul, ← hc]; simp only [Particles.energy, ← integral_const_mul]
    --> ⊢ ∫ (x : Fin 24 → Space), kinetic (Mol t).mass (fun x => c * Ψ r x) x + (Mol t).potential x * (c * Ψ r x) ^ 2 = ∫ (a : Fin 24 → Space), c ^ 2 * (kinetic (Mol t).mass (Ψ r) a + (Mol t).potential a * Ψ r a ^ 2)
    refine integral_congr_ae (ae_of_all _ fun x => ?_)
    --> x : Fin 24 → Space  ⊢ (fun x => …) x = (fun a => …) x
    simp only [kinetic, fderiv_const_mul ((Ψs r).differentiable (by simp) x), ContinuousLinearMap.smul_apply, smul_eq_mul, mul_pow, mul_div_assoc, ← mul_sum]; /-> ⊢ c ^ 2 * ∑ i, ∑ i_1, (fderiv ℝ (Ψ r) x) (Pi.single i (EuclideanSpace.single i_1 1)) ^ 2 / (2 * (Mol t).mass i) + (Mol t).potential x * (c ^ 2 * Ψ r x ^ 2) = c ^ 2 * (∑ i, ∑ k, (fderiv ℝ (Ψ r) x) (Pi.single i (EuclideanSpace.single k 1)) ^ 2 / (2 * (Mol t).mass i) + (Mol t).potential x * Ψ r x ^ 2) -/ ring

abbrev PM := Equiv.Perm (Fin 24)
def Ss (i j : Fin 24) := (i.val < 12 ↔ j.val < 12)
instance (i j) : Decidable (Ss i j) := by unfold Ss; /-> ⊢ Decidable (↑i < 12 ↔ ↑j < 12) -/ infer_instance
lemma HPx : ∃ H : Finset PM, ∀ σ, σ ∈ H ↔ ∀ i, Ss (σ i) i := (Set.toFinite {σ : PM | ∀ i, Ss (σ i) i}).exists_finset
def HP := HPx.choose
lemma HPm {σ} : σ ∈ HP ↔ ∀ i, Ss (σ i) i := HPx.choose_spec σ
lemma HPs {σ i j} (h : σ ∈ HP) : Ss (σ i) (σ j) ↔ Ss i j := by have a := HPm.1 h i; have b := HPm.1 h j; unfold Ss at *; /-> a : ↑(σ i) < 12 ↔ ↑i < 12;  b : ↑(σ j) < 12 ↔ ↑j < 12  ⊢ (↑(σ i) < 12 ↔ ↑(σ j) < 12) ↔ (↑i < 12 ↔ ↑j < 12) -/ tauto
lemma HPw {σ i j} (h : σ ∈ HP) : σ*Equiv.swap i j ∈ HP ↔ Ss i j := by
  simp only [HPm, Ss, Equiv.Perm.mul_apply] at *; simp only [h]
  --> h : ∀ (i : Fin 24), ↑(σ i) < 12 ↔ ↑i < 12
  --> ⊢ (∀ (i_1 : Fin 24), ↑((Equiv.swap i j) i_1) < 12 ↔ ↑i_1 < 12) ↔ (↑i < 12 ↔ ↑j < 12)
  exact ⟨fun k => by simpa using k j, fun e k => by rw [Equiv.swap_apply_def]; /-> e : ↑i < 12 ↔ ↑j < 12;  k : Fin 24  ⊢ ↑(if k = i then j else if k = j then i else k) < 12 ↔ ↑k < 12 -/ grind⟩
def sg {n} (σ : Equiv.Perm (Fin n)) : ℝ := (σ.sign : ℤ)
lemma sg1 {n} (σ : Equiv.Perm (Fin n)) : sg σ*sg σ = 1 := by rcases Int.units_eq_one_or σ.sign with h | h <;> simp [sg, h]
lemma sgw {n} (σ : Equiv.Perm (Fin n)) {i j} (h : i ≠ j) : sg (σ*Equiv.swap i j) = -sg σ := by simp [sg, h]
lemma pm2 {σ τ : PM} {i j} (h : ∀ k, k ≠ j → k ≠ i → σ k = τ k) : τ = σ ∨ τ = σ*Equiv.swap i j := by
  obtain ⟨ρ, rfl⟩ : ∃ ρ, τ = σ*ρ := ⟨σ⁻¹*τ, by simp⟩
  --> ⊢ σ * ρ = σ ∨ σ * ρ = σ * Equiv.swap i j
  simp only [Equiv.Perm.mul_apply, σ.injective.eq_iff, Equiv.ext_iff] at *
  --> h : ∀ (k : Fin 24), k ≠ j → k ≠ i → k = ρ k
  --> ⊢ (∀ (x : Fin 24), ρ x = x) ∨ ∀ (x : Fin 24), ρ x = (Equiv.swap i j) x
  have a := h (ρ i); have b := h (ρ j); have c := ρ.injective.eq_iff (a := i) (b := j); simp only [ρ.injective.eq_iff] at a b
  --> c : ρ i = ρ j ↔ i = j;  a : ρ i ≠ j → ρ i ≠ i → i = ρ i;  b : ρ j ≠ j → ρ j ≠ i → j = ρ j
  by_cases e : ρ i = i
  --> e : ρ i = i
  · left; intro k; have := h k; /-> k : Fin 24;  this : k ≠ j → k ≠ i → k = ρ k  ⊢ ρ k = k -/ grind
  --> e : ¬ρ i = i
  · right; intro k; have := h k; rw [Equiv.swap_apply_def]; /-> k : Fin 24;  this : k ≠ j → k ≠ i → k = ρ k  ⊢ ρ k = if k = i then j else if k = j then i else k -/ grind
section
variable (f : Fin 24 → Space → ℝ)
def Sl (x : XX) := ∑ σ ∈ HP, sg σ*∏ k, f (σ k) (x k)
def Sl1 (u : Fin 24 → Space → ℝ) (i : Fin 24) (x : XX) := ∑ σ ∈ HP, (sg σ*∏ k ∈ univ.erase i, f (σ k) (x k))*u (σ i) (x i)
lemma Sle (i x) : Sl1 f f i x = Sl f x := by unfold Sl Sl1; scg; rw [← mul_prod_erase _ _ (mem_univ i)]; /-> x✝¹ : PM;  x✝ : x✝¹ ∈ HP  ⊢ (sg x✝¹ * ∏ k ∈ univ.erase i, f (x✝¹ k) (x k)) * f (x✝¹ i) (x i) = sg x✝¹ * (f (x✝¹ i) (x i) * ∏ x_1 ∈ univ.erase i, f (x✝¹ x_1) (x x_1)) -/ ring
lemma SlP : Pauli 12 (Sl f) := fun i j e s x => by
  --> ⊢ Sl f (x ∘ ⇑(Equiv.swap i j)) = -Sl f x
  simp only [Sl, ← sum_neg_distrib]
  --> ⊢ ∑ σ ∈ HP, sg σ * ∏ k, f (σ k) ((x ∘ ⇑(Equiv.swap i j)) k) = ∑ x_1 ∈ HP, -(sg x_1 * ∏ k, f (x_1 k) (x k))
  refine sum_nbij' (·*Equiv.swap i j) (·*Equiv.swap i j) (fun _ h => (HPw h).2 s) (fun _ h => (HPw h).2 s) (by simp) (by simp) fun σ _ => ?_
  --> σ : PM;  x✝ : σ ∈ HP  ⊢ … = -(sg (σ * Equiv.swap i j) * ∏ k, f ((σ * Equiv.swap i j) k) (x k))
  rw [sgw _ e, ← Equiv.prod_comp (Equiv.swap i j)]; /-> ⊢ sg σ * ∏ i_1, f (σ ((Equiv.swap i j) i_1)) ((x ∘ ⇑(Equiv.swap i j)) ((Equiv.swap i j) i_1)) = -(-sg σ * …) -/ simp
variable {f}
lemma SlD {f' : Fin 24 → Space → ℝ} {d} (s : ContDiff ℝ (⊤ : ℕ∞) (Sl f)) (p : ∀ a, LD d (f a) (f' a)) (i x) : Dp (Sl f) i d x = Sl1 f f' i x := by
  have a := DpL s i d x (x i)
  --> a : HasDerivAt (fun t => (fun y => Sl f (update x i y)) (x i + t • ev d)) ((fun y => Dp (Sl f) i d (update x i y)) (x i)) 0
  have e y (σ : PM) : ∏ k ∈ univ.erase i, f (σ k) (update x i y k) = ∏ k ∈ univ.erase i, f (σ k) (x k) := prod_congr rfl fun k h => by rw [Function.update_of_ne (ne_of_mem_erase h)]
  simp only [Function.update_eq_self, ← Sle f i (update _ _ _), Sl1, e, Function.update_self] at a
  --> a : HasDerivAt (fun t => ∑ x_1 ∈ HP, (sg x_1 * ∏ k ∈ univ.erase i, f (x_1 k) (x k)) * f (x_1 i) (x i + t • ev d)) (Dp (Sl f) i d x) 0
  exact a.unique (HasDerivAt.fun_sum fun σ _ => (p (σ i) (x i)).const_mul _)
variable (o : ∀ a b, Ss a b → HI (fun y => f a y*f b y) (if a = b then 1 else 0))
include o
lemma Slo {σ τ} (a : σ ∈ HP) (b : τ ∈ HP) (k) : HI (fun y => f (σ k) y*f (τ k) y) (if σ k = τ k then 1 else 0) := o _ _ (Iff.trans (HPm.1 a k) (Iff.symm (HPm.1 b k)))
lemma Sl1H (u : Fin 24 → Space → ℝ) (V : Space → ℝ) (I : ∀ a b, Integrable fun y => V y*(u a y*u b y)) {v} (h : HI (fun y => V y*∑ a, u a y*u a y) v) : HI (fun x : XX => ∑ i, V (x i)*Sl1 f u i x^2) (#HP*v) := by
  refine (HI.su fun i => HI.sum HP fun σ a => HI.sum HP fun τ b => (prod1 (Slo o a b) i (hI (I (σ i) (τ i)))).k (sg σ*sg τ)).cg (fun x => ?_) ?_
  --> x : XX
  --> ⊢ ∑ i, V (x i) * Sl1 f u i x ^ 2 = ∑ i, ∑ i_1 ∈ HP, ∑ i_2 ∈ HP, sg i_1 * sg i_2 * (V (x i) * (u (i_1 i) (x i) * u (i_2 i) (x i)) * ∏ k ∈ univ.erase i, f (i_1 k) (x k) * f (i_2 k) (x k))
  · simp only [Sl1, sq, sum_mul_sum]; simp only [mul_sum, prod_mul_distrib]; scg; ring
  --> ⊢ ↑(#HP) * v = ∑ i, ∑ i_1 ∈ HP, ∑ i_2 ∈ HP, sg i_1 * sg i_2 * ((∫ (x : Space), V x * (u (i_1 i) x * u (i_2 i) x)) * ∏ k ∈ univ.erase i, if i_1 k = i_2 k then 1 else 0)
  rw [sum_comm, ← nsmul_eq_mul, ← sum_const]; refine sum_congr rfl fun σ a => ?_
  --> σ : PM;  a : σ ∈ HP
  --> ⊢ v = ∑ x, ∑ i ∈ HP, sg σ * sg i * ((∫ (x_1 : Space), V x_1 * (u (σ x) x_1 * u (i x) x_1)) * ∏ k ∈ univ.erase x, if σ k = i k then 1 else 0)
  rw [h.eq (HI.su fun a => hI (I a a)) fun _ => mul_sum .., ← Equiv.sum_comp σ]; refine sum_congr rfl fun i _ => ?_
  --> i : Fin 24;  x✝ : i ∈ univ
  --> ⊢ ∫ (x : Space), V x * (u (σ i) x * u (σ i) x) = ∑ i_1 ∈ HP, sg σ * sg i_1 * ((∫ (x : Space), V x * (u (σ i) x * u (i_1 i) x)) * ∏ k ∈ univ.erase i, if σ k = i_1 k then 1 else 0)
  rw [sum_eq_single_of_mem σ a fun τ _ e => ?_]; /-> ⊢ … = sg σ * sg σ * ((∫ (x : Space), V x * (u (σ i) x * u (σ i) x)) * ∏ k ∈ univ.erase i, if σ k = σ k then 1 else 0) -/ simp [sg1]
  --> τ : PM;  x✝ : τ ∈ HP;  e : τ ≠ σ
  --> ⊢ sg σ * sg τ * ((∫ (x : Space), V x * (u (σ i) x * u (τ i) x)) * ∏ k ∈ univ.erase i, if σ k = τ k then 1 else 0) = 0
  rw [prod_boole, if_neg]; /-> ⊢ sg σ * sg τ * ((∫ (x : Space), V x * (u (σ i) x * u (τ i) x)) * 0) = 0 -/ simp
  --> ⊢ ¬∀ i_1 ∈ univ.erase i, σ i_1 = τ i_1
  intro h; have := pm2 (σ := σ) (τ := τ) (i := i) (j := i) fun k a _ => h k (by simpa); /-> h : ∀ i_1 ∈ univ.erase i, σ i_1 = τ i_1;  this : τ = σ ∨ τ = σ * Equiv.swap i i  ⊢ False -/ simp [e, ← Equiv.Perm.one_def] at this
lemma Sl2H (B : ∀ a, BI (f a)) {v} (h : HI (fun z : Space × Space => (∑ a, ∑ b, (f a z.1*f a z.1*(f b z.2*f b z.2)-(if Ss a b then 1 else 0)*(f a z.1*f a z.2*(f b z.1*f b z.2))))*(1/‖z.1-z.2‖)) v) : HI (fun x : XX => ∑ i, ∑ j, Sl f x^2*(1/‖x i-x j‖)) (#HP*v) := by
  choose J I using fun a b c d => (⟨_, hI (coul2 ((B a).mul (B b)) ((B c).mul (B d)))⟩ : ∃ v, HI (fun z : Space × Space => f a z.1*f b z.1*(f c z.2*f d z.2)*(1/‖z.1-z.2‖)) v)
  --> J : Fin 24 → Fin 24 → Fin 24 → Fin 24 → ℝ
  --> I : ∀ (a b c d : Fin 24), HI (fun z => f a z.1 * f b z.1 * (f c z.2 * f d z.2) * (1 / ‖z.1 - z.2‖)) (J a b c d)
  have P i j : HI (fun x : XX => Sl f x^2*(1/‖x i-x j‖)) (∑ σ ∈ HP, (J (σ i) (σ i) (σ j) (σ j)-(if Ss (σ i) (σ j) then 1 else 0)*J (σ i) (σ j) (σ j) (σ i))) := by
    by_cases e : i = j
    --> e : i = j
    · constructor <;> simp [e, Ss]
    --> e : ¬i = j
    refine (HI.sum HP fun σ a => HI.sum HP fun τ b => (prod2 (Slo o a b) e (I (σ i) (τ i) (σ j) (τ j))).k (sg σ*sg τ)).cg (fun x => ?_) (sum_congr rfl fun σ a => ?_)
    --> x : XX
    --> ⊢ Sl f x ^ 2 * (1 / ‖x i - x j‖) = ∑ i_1 ∈ HP, ∑ i_2 ∈ HP, sg i_1 * sg i_2 * ((∏ k, f (i_1 k) (x k) * f (i_2 k) (x k)) * (1 / ‖x i - x j‖))
    · simp only [Sl, sq, sum_mul_sum]; simp only [sum_mul, prod_mul_distrib]; scg; /-> x✝³ : PM;  x✝² : x✝³ ∈ HP;  x✝¹ : PM;  x✝ : x✝¹ ∈ HP  ⊢ (sg x✝³ * ∏ k, f (x✝³ k) (x k)) * (sg x✝¹ * ∏ k, f (x✝¹ k) (x k)) * (1 / ‖x i - x j‖) = sg x✝³ * sg x✝¹ * (((∏ x_1, f (x✝³ x_1) (x x_1)) * ∏ x_1, f (x✝¹ x_1) (x x_1)) * (1 / ‖x i - x j‖)) -/ ring
    --> σ : PM;  a : σ ∈ HP
    --> ⊢ J (σ i) (σ i) (σ j) (σ j) - … = ∑ i_1 ∈ HP, sg σ * sg i_1 * ((∏ k ∈ (univ.erase i).erase j, if σ k = i_1 k then 1 else 0) * J (σ i) (i_1 i) (σ j) (i_1 j))
    have n : σ*Equiv.swap i j ≠ σ := by simpa
    trans ∑ τ ∈ HP, ((if τ = σ then J (σ i) (σ i) (σ j) (σ j) else 0)-if τ = σ*Equiv.swap i j then J (σ i) (σ j) (σ j) (σ i) else 0)
    --> ⊢ … = ∑ τ ∈ HP, ((if τ = σ then J (σ i) (σ i) (σ j) (σ j) else 0) - if τ = σ * Equiv.swap i j then J (σ i) (σ j) (σ j) (σ i) else 0)
    · simp [a, HPw a, HPs a]
    --> ⊢ ∑ τ ∈ HP, ((if τ = σ then J (σ i) (σ i) (σ j) (σ j) else 0) - if τ = σ * Equiv.swap i j then J (σ i) (σ j) (σ j) (σ i) else 0) = …
    refine sum_congr rfl fun τ _ => ?_
    --> τ : PM;  x✝ : τ ∈ HP
    --> ⊢ … = sg σ * sg τ * ((∏ k ∈ (univ.erase i).erase j, if σ k = τ k then 1 else 0) * J (σ i) (τ i) (σ j) (τ j))
    by_cases p : τ = σ; /-> p : τ = σ -/ simp [p, e, sg1]
    --> p : ¬τ = σ
    by_cases q : τ = σ*Equiv.swap i j
    --> q : τ = σ * Equiv.swap i j
    · rw [q, prod_eq_one fun k h => by simp at h; simp [Equiv.swap_apply_def, h]]; /-> ⊢ ((if σ * Equiv.swap i j = σ then J (σ i) (σ i) (σ j) (σ j) else 0) - if σ * Equiv.swap i j = σ * Equiv.swap i j then J (σ i) (σ j) (σ j) (σ i) else 0) = sg σ * sg (σ * Equiv.swap i j) * (1 * J (σ i) ((σ * Equiv.swap i j) i) (σ j) ((σ * Equiv.swap i j) j)) -/ simp [e, sgw _ e, sg1]
    --> q : ¬τ = σ * Equiv.swap i j
    rw [if_neg p, if_neg q, prod_boole, if_neg]; /-> ⊢ 0 - 0 = sg σ * sg τ * (0 * J (σ i) (τ i) (σ j) (τ j)) -/ simp
    --> ⊢ ¬∀ i_1 ∈ (univ.erase i).erase j, σ i_1 = τ i_1
    exact fun h => (pm2 fun k a b => h k (by simp [a, b])).elim p q
  refine (HI.su fun i => HI.su (P i)).cg (fun _ => rfl) ?_
  --> ⊢ ↑(#HP) * v = ∑ i, ∑ i_1, ∑ σ ∈ HP, (J (σ i) (σ i) (σ i_1) (σ i_1) - (if Ss (σ i) (σ i_1) then 1 else 0) * J (σ i) (σ i_1) (σ i_1) (σ i))
  simp only [sum_comm (t := HP)]; rw [← nsmul_eq_mul, ← sum_const]; refine sum_congr rfl fun σ a => ?_
  --> σ : PM;  a : σ ∈ HP
  --> ⊢ v = ∑ x, ∑ x_1, (J (σ x) (σ x) (σ x_1) (σ x_1) - (if Ss (σ x) (σ x_1) then 1 else 0) * J (σ x) (σ x_1) (σ x_1) (σ x))
  rw [h.eq (HI.su fun a => HI.su fun b => (I a a b b).sub ((I a b b a).k (if Ss a b then 1 else 0))) fun _ => by simp only [sum_mul]; scg; ring, ← Equiv.sum_comp σ]
  --> ⊢ ∑ i, ∑ i_1, (J (σ i) (σ i) i_1 i_1 - (if Ss (σ i) i_1 then 1 else 0) * J (σ i) i_1 i_1 (σ i)) = …
  exact sum_congr rfl fun i _ => (Equiv.sum_comp σ _).symm
end
def UR (i : ℕ) := pt (uc i)
def ug' (i : ℕ) := ga (ua i) (UR i)
def orb (u : ℕ → Space → ℝ) (p : ℕ) (y : Space) := ∑ i ∈ range nu, uF p i*u i y
def rho (u : ℕ → Space → ℝ) (x y : Space) := ∑ i ∈ range nu, ∑ j ∈ range nu, uD i j*(u i x*u j y)
lemma rhoe (u x y) : ∑ p ∈ range 12, orb u p x*orb u p y = rho u x y := by
  simp only [orb, sum_mul_sum]; simp only [rho, uD, sum_mul]; rw [sum_comm]; refine src fun _ _ => ?_; rw [sum_comm]; scg; /-> x✝⁵ : ℕ;  x✝⁴ : x✝⁵ < nu;  x✝³ : ℕ;  x✝² : x✝³ ∈ range nu;  x✝¹ : ℕ;  x✝ : x✝¹ ∈ range 12  ⊢ uF x✝¹ x✝⁵ * u x✝⁵ x * (uF x✝¹ x✝³ * u x✝³ y) = uF x✝¹ x✝⁵ * uF x✝¹ x✝³ * (u x✝⁵ x * u x✝³ y) -/ ring
lemma s24 (f : ℕ → ℝ) : ∑ a : Fin 24, f (a.val%12) = 2*∑ p ∈ range 12, f p := by simp [Fin.sum_univ_succ, sum_range_succ]; /-> ⊢ f 0 + (f 1 + (f 2 + (f 3 + (f 4 + (f 5 + (f 6 + (f 7 + (f 8 + (f 9 + (f 10 + (f 11 + (f 0 + (f 1 + (f 2 + (f 3 + (f 4 + (f 5 + (f 6 + (f 7 + (f 8 + (f 9 + (f 10 + f 11)))))))))))))))))))))) = 2 * (f 0 + f 1 + f 2 + f 3 + f 4 + f 5 + f 6 + f 7 + f 8 + f 9 + f 10 + f 11) -/ ring
lemma s24' (f : ℕ → ℝ) (a) : ∑ b : Fin 24, (if Ss a b then 1 else 0)*f (b.val%12) = ∑ p ∈ range 12, f p := by
  by_cases h : a.val < 12 <;> simp only [Fin.sum_univ_succ, Ss, h] <;> simp [sum_range_succ] <;> ring
lemma rhoH {u : ℕ → Space → ℝ} {V : Space → ℝ} {h : ℕ → ℕ → ℝ} (p : ∀ i < nu, ∀ j < nu, HI (fun y => V y*(u i y*u j y)) (h i j)) : HI (fun y => V y*∑ a : Fin 24, orb u (a.val%12) y*orb u (a.val%12) y) (2*∑ i ∈ range nu, ∑ j ∈ range nu, uD i j*h i j) :=
  ((HI.sr fun i a => HI.sr fun j b => (p i a j b).k (uD i j)).k 2).cg (fun y => by rw [s24 fun p => orb u p y*orb u p y, rhoe]; simp only [rho, mul_sum]; scg; ring) rfl
lemma triw (n : ℕ) (f : ℕ → ℕ → ℝ) (h : ∀ i j, f i j = f j i) : ∑ i ∈ range n, ∑ j ∈ range (i+1), wt i j*f i j = ∑ i ∈ range n, ∑ j ∈ range n, f i j := by
  rw [tri n f h]; refine src fun i _ => ?_; rw [sum_range_succ, mul_sum]
  exact congrArg₂ _ (src fun j h => by simp [wt, h.ne]) (by simp [wt])
lemma uDs (i j) : uD i j = uD j i := by simp only [uD, mul_comm]
lemma uSs (i j) : uS i j = uS j i := by simp only [uS, um, uq, qpt, qdc (pt (uc i)), add_comm (ua i), mul_comm (ua i)]
lemma E2e : ∑ a ∈ range nu, ∑ b ∈ range nu, ∑ c ∈ range nu, ∑ d ∈ range nu, uW a b c d = 2*E2 := by
  have s1 a b c d : uW a b c d = uW b a c d := by simp only [uW, eri, uSs a b, uDs a b, us, uP, add_comm (ua a) (ua b), add_comm (ua a*_)]; ring
  have s2 a b c d : uW a b c d = uW c d a b := by simp only [uW, eri, qpt, qdc (pt (uP a b)), add_comm (us a b), uDs a c, uDs a d, uDs b c, uDs b d]; /-> ⊢ (4 * uD a b * uD c d - uD c a * uD d b - uD d a * uD c b) * (uS a b * uS c d * KK (us c d + us a b) (qd (pt (uP c d)) (pt (uP a b)))) = (4 * uD c d * uD a b - uD c a * uD d b - uD c b * uD d a) * (uS c d * uS a b * KK (us c d + us a b) (qd (pt (uP c d)) (pt (uP a b)))) -/ ring
  rw [E2, triw _ _ fun a c => by simp only [mul_sum]; rw [sum_comm]; scg; rw [s2]; ring, ← triw _ _ fun a b => by simp only [s1 a b], mul_div_cancel₀ _ two_ne_zero]
  --> ⊢ ∑ i ∈ range nu, ∑ j ∈ range (i + 1), wt i j * ∑ c ∈ range nu, ∑ d ∈ range nu, uW i j c d = ∑ i ∈ range nu, ∑ j ∈ range nu, ∑ b ∈ range (i + 1), wt i b * ∑ d ∈ range (j + 1), wt j d * uW i b j d
  refine src fun a _ => ?_; rw [sum_comm]; refine src fun b _ => ?_
  --> a : ℕ;  x✝¹ : a < nu;  b : ℕ;  x✝ : b < a + 1
  --> ⊢ wt a b * ∑ c ∈ range nu, ∑ d ∈ range nu, uW a b c d = ∑ x ∈ range nu, wt a b * ∑ d ∈ range (x + 1), wt x d * uW a b x d
  rw [← mul_sum, triw _ _ fun c d => by rw [s2, s1, s2]]
def E3t (t : ℝ) := ∑ i ∈ range nu, ∑ j ∈ range nu, uD i j*∑ l ∈ range (ln 14), uk i j l*exp (-ug i j l*(t-uP i j 2)^2)
variable (F : Facts)
include F
section
variable {i j : ℕ} (a : i < nu) (b : j < nu)
include a b
lemma uap : 0 < ua i+ua j := add_pos (F.ub.1 i a) (F.ub.1 j b)
lemma us0 : 0 < us i j := one_div_pos.2 (uap F a b)
lemma ugm (x) : ug' i x*ug' j x = exp (-um i j*uq i j)*ga (ua i+ua j) (pt (uP i j)) x := by rw [ug', ug', UR, UR, gam (uap F a b).ne', cpt, uq, qpt]; /-> ⊢ rexp (-(ua i * ua j / (ua i + ua j)) * qd (pt (uc i)) (pt (uc j))) * ga (ua i + ua j) (pt fun i_1 => (ua i * uc i i_1 + ua j * uc j i_1) / (ua i + ua j)) x = rexp (-um i j * qd (pt (uc i)) (pt (uc j))) * ga (ua i + ua j) (pt (uP i j)) x -/ rfl
lemma ugN (x) : ug' i x*ug' j x = uS i j*Nn (us i j) (pt (uP i j)) x := by rw [ugm F a b, gaN (uap F a b), uS, us, one_div, volg, mul_assoc]
lemma uSH : HI (fun x => ug' i x*ug' j x) (uS i j) := ((gaH (uap F a b) _).k _).cg (ugm F a b) rfl
lemma uKH (R) : HI (fun x => 1/‖x-R‖*(ug' i x*ug' j x)) (uS i j*Kc (us i j) (qd (pt (uP i j)) R)) := ((NnC (us0 F a b) _ R).k _).cg (fun x => by rw [ugN F a b]; ring) rfl
lemma uTH : HI (fun x => ∑ d, 1/2*(dg (ua i) (UR i) d x*dg (ua j) (UR j) d x)) (uS i j*(um i j*(3-2*um i j*uq i j))) := by
  have h := uap F a b
  --> h : 0 < ua i + ua j
  let P := pt (uP i j)
  refine ((mo3 h P (∑ d, (P d-UR i d)*(P d-UR j d)) (fun d => 2*P d-UR i d-UR j d) 1 1 0 0).k (2*ua i*ua j*exp (-um i j*uq i j))).cg (fun x => ?_) ?_
  --> x : Space
  --> ⊢ … = 2 * ua i * ua j * rexp (-um i j * uq i j) * (pl P (∑ d, (P.ofLp d - (UR i).ofLp d) * (P.ofLp d - (UR j).ofLp d)) (fun d => 2 * P.ofLp d - (UR i).ofLp d - (UR j).ofLp d) 1 x * pl P 1 0 0 x * ga (ua i + ua j) P x)
  · have := ugm F a b x
    --> this : ug' i x * ug' j x = rexp (-um i j * uq i j) * ga (ua i + ua j) (pt (uP i j)) x
    simp only [ug', dg, pl, qd, Fin.sum_univ_three, Pi.zero_apply] at this ⊢
    --> this : ga (ua i) (UR i) x * ga (ua j) (UR j) x = rexp (-um i j * uq i j) * ga (ua i + ua j) (pt (uP i j)) x
    --> ⊢ (long)
    linear_combination 2*ua i*ua j*((x 0-UR i 0)*(x 0-UR j 0)+(x 1-UR i 1)*(x 1-UR j 1)+(x 2-UR i 2)*(x 2-UR j 2))*this
  --> ⊢ uS i j * … = 2 * ua i * ua j * rexp (-um i j * uq i j) * (gn (ua i + ua j) * ((∑ d, (P.ofLp d - (UR i).ofLp d) * (P.ofLp d - (UR j).ofLp d)) * 1 + (3 * ((∑ d, (P.ofLp d - (UR i).ofLp d) * (P.ofLp d - (UR j).ofLp d)) * 0 + 1 * 1) + ∑ d, (2 * P.ofLp d - (UR i).ofLp d - (UR j).ofLp d) * 0 d) / (2 * (ua i + ua j)) + 15 * 1 * 0 / (4 * (ua i + ua j) ^ 2)))
  · rw [uS, volg]; generalize exp _ = e; generalize gn _ = g
    --> e g : ℝ  ⊢ e * g * … = 2 * ua i * ua j * e * (g * …)
    simp [Fin.sum_univ_three, P, UR, uP, um, uq, nq]; field_simp; ring
lemma uRH (t) : HI (fun x => rad 14 (qd x (p3 0 0 t))*(ug' i x*ug' j x)) (∑ l ∈ range (ln 14), uk i j l*exp (-ug i j l*(t-uP i j 2)^2)) := by
  refine (HI.sr fun l h => (ggH (add_pos_of_pos_of_nonneg (uap F a b) (va0 F (v := 14) (by omega) h)) (pt (uP i j)) (p3 0 0 t)).k (co 14 l*exp (-um i j*uq i j))).cg (fun x => ?_) ?_
  --> x : Space
  --> ⊢ … = ∑ i_1 ∈ range (ln 14), co 14 i_1 * rexp (-um i j * uq i j) * (ga (ua i + ua j) (pt (uP i j)) x * ga (va 14 i_1) (p3 0 0 t) x)
  · simp only [ugm F a b, rad, sum_mul, ga]; scg; /-> x✝ : x✝¹ ∈ range (ln 14)  ⊢ co 14 x✝¹ * rexp (-va 14 x✝¹ * qd x (p3 0 0 t)) * (rexp (-um i j * uq i j) * rexp (-(ua i + ua j) * qd x (pt (uP i j)))) = co 14 x✝¹ * rexp (-um i j * uq i j) * (rexp (-(ua i + ua j) * qd x (pt (uP i j))) * rexp (-va 14 x✝¹ * qd x (p3 0 0 t))) -/ ring
  --> ⊢ ∑ l ∈ range (ln 14), … = ∑ i_1 ∈ range (ln 14), co 14 i_1 * rexp (-um i j * uq i j) * (rexp (-((ua i + ua j) * va 14 i_1 / (ua i + ua j + va 14 i_1)) * qd (pt (uP i j)) (p3 0 0 t)) * gn (ua i + ua j + va 14 i_1))
  · scg; rw [← ug, uk, volg, show qd (pt (uP i j)) (p3 0 0 t) = uP i j 0^2+uP i j 1^2+(t-uP i j 2)^2 by simp [qd]; ring, mul_add _ _ ((t-_)^2), exp_add]; /-> x✝ : x✝¹ ∈ range (ln 14)  ⊢ co 14 x✝¹ * rexp (-um i j * uq i j) * gn (ua i + ua j + va 14 x✝¹) * rexp (-ug i j x✝¹ * (uP i j 0 ^ 2 + uP i j 1 ^ 2)) * rexp (-ug i j x✝¹ * (t - uP i j 2) ^ 2) = co 14 x✝¹ * rexp (-um i j * uq i j) * (rexp (-ug i j x✝¹ * (uP i j 0 ^ 2 + uP i j 1 ^ 2)) * rexp (-ug i j x✝¹ * (t - uP i j 2) ^ 2) * gn (ua i + ua j + va 14 x✝¹)) -/ ring
end
lemma orbO {p q} (a : p < 12) (b : q < 12) : HI (fun y => orb ug' p y*orb ug' q y) (if p = q then 1 else 0) := by
  let L := lc nu fun i => tb (ug' i)
  have te i (h : i < nu) : (tb (ug' i)).1 = ug' i := tbe (gaI (F.ub.1 i h) _)
  have I c p : ip (L c) (L (uC p)) = ∑ j ∈ range nu, c j*uT p j := lcc (G := uS) (fun i a j b => by rw [ip, te i a, te j b, (uSH F a b).e]) _ _
  have R p : L (uO p) = L (uC p)-∑ r ∈ range p, (ip (L (uO r)) (L (uC p))/uN r)•L (uO r) := by
    simp only [I, uN]; simp only [L]; rw [← lc, ← lcm']; simp only [lc, ← sum_sub_distrib, ← sub_smul]
    --> ⊢ ∑ x ∈ range nu, uO p x • tb (ug' x) = ∑ x ∈ range nu, (uC p x • tb (ug' x) - (∑ a ∈ range p, ((∑ j ∈ range nu, uO a j * uT p j) / ∑ j ∈ range nu, uO a j * uT a j) * uO a x) • tb (ug' x))
    exact sum_congr rfl fun i _ => by rw [uO]; /-> i : ℕ;  x✝ : i ∈ range nu  ⊢ (uC p i - ∑ r ∈ range p, ((∑ j ∈ range nu, uO r j * uT p j) / ∑ j ∈ range nu, uO r j * uT r j) * uO r i) • tb (ug' i) = uC p i • tb (ug' i) - (∑ a ∈ range p, … * uO a i) • tb (ug' i) -/ module
  have O p : p < 12 → ∀ q ≤ p, ip (L (uO q)) (L (uO p)) = if q = p then uN q else 0 := by
    induction p using Nat.strong_induction_on with | _ p ih => ?_
    --> ih : ∀ m < p, m < 12 → ∀ q ≤ m, ip (L (uO q)) (L (uO m)) = if q = m then uN q else 0
    intro a
    --> a : p < 12
    have z q (h : q < p) : ip (L (uO q)) (L (uO p)) = 0 := by
      rw [R p, ipsr, ipSr, sum_eq_single_of_mem q (mem_range.2 h) fun r k e => ?_]
      --> ⊢ ip (L (uO q)) (L (uC p)) - ip (L (uO q)) ((ip (L (uO q)) (L (uC p)) / uN q) • L (uO q)) = 0
      · simp [ih q h (by omega) q le_rfl, (F.ub.2 q (by omega)).ne']
      --> r : ℕ;  k : r ∈ range p;  e : r ≠ q
      --> ⊢ ip (L (uO q)) ((ip (L (uO r)) (L (uC p)) / uN r) • L (uO r)) = 0
      rw [mem_range] at k; rcases le_total q r with l | l
      --> k : r < p;  l : q ≤ r
      · simp [ih r k (by omega) q l, e.symm]
      --> k : r < p;  l : r ≤ q
      · simp [ipc (L (uO q)), ih q h (by omega) r l, e]
    intro q h; rcases h.eq_or_lt with rfl | h
    --> b : q✝ < 12;  ih : ∀ m < q, m < 12 → ∀ q ≤ m, ip (L (uO q)) (L (uO m)) = if q = m then uN q else 0
    --> a : q < 12;  z : ∀ q_1 < q, ip (L (uO q_1)) (L (uO q)) = 0;  h : q ≤ q
    --> ⊢ ip (L (uO q)) (L (uO q)) = if q = q then uN q else 0
    · nth_rw 1 [R q]; rw [ipsl, ipSl, sum_eq_zero fun r k => by simp [z r (mem_range.1 k)], ipc, I]; /-> ⊢ ∑ j ∈ range nu, uO q j * uT q j - 0 = if q = q then uN q else 0 -/ simp [uN]
    --> b : q✝ < 12;  h✝ : q ≤ p;  h : q < p
    · simp [z q h, h.ne]
  have e p y : orb ug' p y = (L (uO p)).1 y/√(uN p) := by simp only [orb, L, lca, sum_div]; /-> ⊢ ∑ i ∈ range nu, uF p i * ug' i y = ∑ i ∈ range nu, uO p i * ↑(tb (ug' i)) y / √(uN p) -/ exact src fun i h => by rw [te i h, uF]; /-> i : ℕ;  h : i < nu  ⊢ uO p i / √(uN p) * ug' i y = uO p i * ug' i y / √(uN p) -/ ring
  refine ((ipH (L (uO p)) (L (uO q))).k (√(uN p)*√(uN q))⁻¹).cg (fun y => by rw [e, e]; ring) ?_
  --> ⊢ (if p = q then 1 else 0) = (√(uN p) * √(uN q))⁻¹ * ip (L (uO p)) (L (uO q))
  rcases lt_trichotomy p q with h | rfl | h
  --> h : p < q
  · simp [O q b p h.le, h.ne]
  --> b : p < 12  ⊢ (if p = p then 1 else 0) = (√(uN p) * √(uN p))⁻¹ * ip (L (uO p)) (L (uO p))
  · simp [O p a p le_rfl, Real.mul_self_sqrt (F.ub.2 p a).le, (F.ub.2 p a).ne']
  --> h : q < p
  · rw [ipc]; /-> ⊢ (if p = q then 1 else 0) = (√(uN p) * √(uN q))⁻¹ * ip (L (uO q)) (L (uO p)) -/ simp [O p a q h.le, h.ne, h.ne']
lemma rho2 : HI (fun z : Space × Space => (4*(rho ug' z.1 z.1*rho ug' z.2 z.2)-2*(rho ug' z.1 z.2*rho ug' z.1 z.2))*(1/‖z.1-z.2‖)) (2*E2) := by
  refine (HI.sr fun a A => HI.sr fun b B => HI.sr fun c C => HI.sr fun d D => (((NNC (us0 F A B) (us0 F C D) (pt (uP a b)) (pt (uP c d))).k (uS a b*uS c d)).cg (h := fun z => ug' a z.1*ug' b z.1*(ug' c z.2*ug' d z.2)*(1/‖z.1-z.2‖)) (b := eri a b c d) (fun z => by rw [ugN F A B, ugN F C D]; ring) (by rw [eri, KKe, qpt])).k _).cg (fun z => ?_) E2e.symm
  --> z : Space × Space
  --> ⊢ … = ∑ i ∈ range nu, ∑ i_1 ∈ range nu, ∑ i_2 ∈ range nu, ∑ i_3 ∈ range nu, (4 * uD i i_1 * uD i_2 i_3 - uD i i_2 * uD i_1 i_3 - uD i i_3 * uD i_1 i_2) * (ug' i z.1 * ug' i_1 z.1 * (ug' i_2 z.2 * ug' i_3 z.2) * (1 / ‖z.1 - z.2‖))
  have e1 : rho ug' z.1 z.1*rho ug' z.2 z.2 = ∑ a ∈ range nu, ∑ b ∈ range nu, ∑ c ∈ range nu, ∑ d ∈ range nu, uD a b*(ug' a z.1*ug' b z.1)*(uD c d*(ug' c z.2*ug' d z.2)) := by simp only [rho, ← mul_sum, ← sum_mul]
  have e2 : rho ug' z.1 z.2*rho ug' z.1 z.2 = ∑ a ∈ range nu, ∑ b ∈ range nu, ∑ c ∈ range nu, ∑ d ∈ range nu, uD a c*(ug' a z.1*ug' c z.2)*(uD b d*(ug' b z.1*ug' d z.2)) := by simp only [rho, sum_mul_sum]
  have e3 := e2.trans (src fun _ _ => src fun _ _ => sum_comm)
  --> e3 : rho ug' z.1 z.2 * rho ug' z.1 z.2 = ∑ i ∈ range nu, ∑ i_1 ∈ range nu, ∑ y ∈ range nu, ∑ x ∈ range nu, uD i x * (ug' i z.1 * ug' x z.2) * (uD i_1 y * (ug' i_1 z.1 * ug' y z.2))
  rw [e1, two_mul]; nth_rw 1 [e2]; rw [e3]
  simp only [mul_sum, sum_mul, ← sum_add_distrib, ← sum_sub_distrib]; scg; /-> x✝⁷ : ℕ;  x✝⁶ : x✝⁷ ∈ range nu;  x✝⁵ : ℕ;  x✝⁴ : x✝⁵ ∈ range nu;  x✝³ : ℕ;  x✝² : x✝³ ∈ range nu;  x✝¹ : ℕ;  x✝ : x✝¹ ∈ range nu  ⊢ (long) -/ ring
lemma upper {t e} (h : E1-2*E3t t+Rep' t < e) : ∃ φ, (Mol t).IsState φ ∧ (Mol t).energy φ < e := by
  let f (a : Fin 24) := orb ug' (a.val%12)
  have o a b (s : Ss a b) : HI (fun y => f a y*f b y) (if a = b then 1 else 0) := (orbO F (by omega) (by omega)).cg (fun _ => rfl) (if_congr (by unfold Ss at s; omega) rfl rfl)
  have G i a := Sm.g (F.ub.1 i a) (UR i)
  --> G : ∀ i < nu, Sm (ga (ua i) (UR i)) (dg (ua i) (UR i))
  have S (a : Fin 24) : Sm (f a) fun d => orb (fun i => dg (ua i) (UR i) d) (a.val%12) := Sm.sum fun i h => (G i h).k _
  have sm : ContDiff ℝ (⊤ : ℕ∞) (Sl f) := ContDiff.sum fun σ _ => contDiff_const.mul (contDiff_prod fun k _ => ContDiff.sum fun i _ => by simp only [ug', ga, qd]; /-> σ : PM;  x✝² : σ ∈ HP;  k : Fin 24;  x✝¹ : k ∈ univ;  i : ℕ;  x✝ : i ∈ range nu  ⊢ ContDiff ℝ ↑⊤ fun x => uF (↑(σ k) % 12) i * rexp (-ua i * (((x k).ofLp 0 - (UR i).ofLp 0) ^ 2 + ((x k).ofLp 1 - (UR i).ofLp 1) ^ 2 + ((x k).ofLp 2 - (UR i).ofLp 2) ^ 2)) -/ fun_prop)
  have B a b := (S a).b.mul (S b).b
  --> B : ∀ (a b : Fin 24), BI fun x => f a x * f b x
  have n0 : HI (fun y => 1*∑ a, f a y*f a y) 24 := ((HI.su fun a => o a a Iff.rfl).k 1).cg (fun _ => rfl) (by simp)
  have N : HI (fun x => Sl f x^2) #HP := ((Sl1H o f _ (fun a b => ((B a b).k 1).i) n0).k (1/24)).cg (fun x => by simp [Sle]) (by ring)
  have p : (0:ℝ) < #HP := Nat.cast_pos.2 (card_pos.2 ⟨1, HPm.2 fun _ => Iff.rfl⟩)
  have T d i a j b := ((((G i a).d d).mul ((G j b).d d)).k (1/2)).h
  --> T : ∀ (d : Fin 3), ∀ i < nu, ∀ j < nu, HI (fun x => 1 / 2 * (dg (ua i) (UR i) d x * dg (ua j) (UR j) d x)) (∫ (x : Space), 1 / 2 * (dg (ua i) (UR i) d x * dg (ua j) (UR j) d x))
  have K := (HI.su fun d => Sl1H o _ _ (fun a b => ((((S a).d d).mul ((S b).d d)).k (1/2)).i) (rhoH (T d))).cg (h := kinetic (Mol t).mass (Sl f)) (b := #HP*(2*∑ i ∈ range nu, ∑ j ∈ range nu, uD i j*(uS i j*(um i j*(3-2*um i j*uq i j))))) (fun x => by rw [kine, sum_comm]; simp only [mul_sum]; scg; rw [SlD sm fun a => (S a).l _]) (by
    --> ⊢ ↑(#HP) * (2 * ∑ i ∈ range nu, ∑ j ∈ range nu, uD i j * (uS i j * (um i j * (3 - 2 * um i j * uq i j)))) = ∑ i, ↑(#HP) * (2 * ∑ i_1 ∈ range nu, ∑ j ∈ range nu, uD i_1 j * ∫ (x : Space), 1 / 2 * (dg (ua i_1) (UR i_1) i x * dg (ua j) (UR j) i x))
    simp only [← mul_sum, sum_comm (t := range nu) (s := univ)]
    --> ⊢ … = ↑(#HP) * (2 * ∑ x ∈ range nu, ∑ x_1 ∈ range nu, uD x x_1 * ∑ i, ∫ (x_2 : Space), 1 / 2 * (dg (ua x) (UR x) i x_2 * dg (ua x_1) (UR x_1) i x_2))
    exact congrArg _ (congrArg _ (src fun i a => src fun j b => congrArg _ ((uTH F a b).eq (HI.su fun d => T d i a j b) fun _ => rfl))))
  --> K : HI (kinetic (Mol t).mass (Sl f)) (↑(#HP) * (2 * ∑ i ∈ range nu, ∑ j ∈ range nu, uD i j * (uS i j * (um i j * (3 - 2 * um i j * uq i j)))))
  have r R := rhoH fun i a j b => uKH F a b R
  --> r : ∀ (R : Space), HI (fun y => 1 / ‖y - R‖ * ∑ a, orb ug' (↑a % 12) y * orb ug' (↑a % 12) y) (2 * ∑ i ∈ range nu, ∑ j ∈ range nu, uD i j * (uS i j * Kc (us i j) (qd (pt (uP i j)) R)))
  have U R := Sl1H o f _ (fun a b => (B a b).coul R) (r R)
  --> U : ∀ (R : Space), HI (fun x => ∑ i, 1 / ‖x i - R‖ * Sl1 f f i x ^ 2) (↑(#HP) * (2 * ∑ i ∈ range nu, ∑ j ∈ range nu, uD i j * (uS i j * Kc (us i j) (qd (pt (uP i j)) R))))
  have W := Sl2H o (fun a => (S a).b) ((rho2 F).cg (fun z => by
    --> z : Space × Space
    --> ⊢ (∑ a, ∑ b, (f a z.1 * f a z.1 * (f b z.2 * f b z.2) - (if Ss a b then 1 else 0) * (f a z.1 * f a z.2 * (f b z.1 * f b z.2)))) * (1 / ‖z.1 - z.2‖) = (4 * (rho ug' z.1 z.1 * rho ug' z.2 z.2) - 2 * (rho ug' z.1 z.2 * rho ug' z.1 z.2)) * (1 / ‖z.1 - z.2‖)
    have a x y := (s24 fun p => orb ug' p x*orb ug' p y); have b := s24' fun p => orb ug' p z.1*orb ug' p z.2
    --> a : ∀ (x y : Space), ∑ a, orb ug' (↑a % 12) x * orb ug' (↑a % 12) y = 2 * ∑ p ∈ range 12, orb ug' p x * orb ug' p y
    --> b : ∀ (a : Fin 24), ∑ b, (if Ss a b then 1 else 0) * (orb ug' (↑b % 12) z.1 * orb ug' (↑b % 12) z.2) = ∑ p ∈ range 12, orb ug' p z.1 * orb ug' p z.2
    simp only [sum_sub_distrib, mul_left_comm (ite _ _ _) (_*_), ← mul_sum, ← sum_mul, f, b, a, rhoe]; ring) rfl)
  --> W : HI (fun x => ∑ i, ∑ j, Sl f x ^ 2 * (1 / ‖x i - x j‖)) (↑(#HP) * (2 * E2))
  refine approx sm (SlP f) N p K ((((W.k (1/2)).sub ((HI.sr (n := 6) fun A _ => (U (RN A)).k (ZZ A)).add (U (p3 0 0 t)))).add (N.k (Rep' t))).cg (fun x => ?_) rfl) (lt_of_le_of_lt ?_ h)
  --> x : XX
  --> ⊢ (Mol t).potential x * Sl f x ^ 2 = 1 / 2 * ∑ i, ∑ j, Sl f x ^ 2 * (1 / ‖x i - x j‖) - (∑ i ∈ range 6, ZZ i * ∑ i_1, 1 / ‖x i_1 - RN i‖ * Sl1 f f i_1 x ^ 2 + ∑ i, 1 / ‖x i - p3 0 0 t‖ * Sl1 f f i x ^ 2) + Rep' t * Sl f x ^ 2
  · simp only [pote, Vee, Vn, Sle, sum_range_succ, sum_range_zero, zero_add, sum_add_distrib, ← mul_sum, ← sum_mul]; ring
  have L : 2*E3t t ≤ _ := (rhoH fun i a j b => uRH F a b t).ale ((r (p3 0 0 t)).add (n0.k (lc0 7))) (by
    --> ⊢ ∀ᵐ (x : Space), rad 14 (qd x (p3 0 0 t)) * ∑ a, orb ug' (↑a % 12) x * orb ug' (↑a % 12) x ≤ 1 / ‖x - p3 0 0 t‖ * ∑ a, orb ug' (↑a % 12) x * orb ug' (↑a % 12) x + lc0 7 * (1 * ∑ a, f a x * f a x)
    filter_upwards [Measure.ae_ne volume (p3 0 0 t)] with y e
    --> h : E1 - 2 * E3t t + Rep' t < e✝;  y : Space;  e : y ≠ p3 0 0 t
    --> ⊢ rad 14 (qd y (p3 0 0 t)) * ∑ a, orb ug' (↑a % 12) y * orb ug' (↑a % 12) y ≤ 1 / ‖y - p3 0 0 t‖ * ∑ a, orb ug' (↑a % 12) y * orb ug' (↑a % 12) y + lc0 7 * (1 * ∑ a, f a y * f a y)
    rw [one_mul, ← add_mul, qdn]; /-> ⊢ rad 14 (‖y - p3 0 0 t‖ ^ 2) * … ≤ (1 / ‖y - p3 0 0 t‖ + lc0 7) * … -/ exact mul_le_mul_of_nonneg_right (lowl F (norm_sub_pos_iff.2 e)) (sum_nonneg fun _ _ => mul_self_nonneg _))
  --> L : 2 * E3t t ≤ 2 * ∑ i ∈ range nu, ∑ j ∈ range nu, uD i j * (uS i j * Kc (us i j) (qd (pt (uP i j)) (p3 0 0 t))) + lc0 7 * 24
  --> ⊢ (long)
  rw [div_le_iff₀ p]
  simp only [E1, uh, KKe, qpt, RN, sum_range_succ, sum_range_zero, zero_add, mul_sub (uS _ _), mul_sub (uD _ _), mul_add (uS _ _), mul_add (uD _ _), mul_left_comm (uS _ _) (ZZ _), mul_left_comm (uD _ _) (ZZ _), sum_add_distrib, sum_sub_distrib, ← mul_sum]
  linear_combination (#HP:ℝ)*L
end
end
section
open MeasureTheory Finset Filter Topology
open Real (exp exp_pos exp_add exp_le_exp pi_pos)
open scoped Real
noncomputable section
open Numerics hiding nuc gam
lemma nsq (x y : Space) : ‖x-y‖ = √(qd x y) := by rw [qdn, Real.sqrt_sq (norm_nonneg _)]
def r1 (A : ℕ) (t : ℝ) := 1/√((t-Numerics.nuc A 2)^2+Numerics.nuc A 0^2)
lemma Repe (t) : Rep' t = rep0+∑ A ∈ range 6, ZZ A*r1 A t := by
  have e A : qd (RN A) (p3 0 0 t) = (t-Numerics.nuc A 2)^2+Numerics.nuc A 0^2 := by
    simp [qd, RN, show Numerics.nuc A 1 = 0 by norm_num [Numerics.nuc, nun]]; /-> ⊢ Numerics.nuc A 0 ^ 2 + (Numerics.nuc A 2 - t) ^ 2 = (t - Numerics.nuc A 2) ^ 2 + Numerics.nuc A 0 ^ 2 -/ ring
  simp only [Rep', nuce, nuclearRepulsion, List.map, List.sum_cons, List.sum_nil, nsq, e, rep0, qpt, r1, sum_range_succ, sum_range_zero]; simp only [RN]; ring
structure JI (f : ℝ → ℝ) (v : ℝ) : Prop where
  i : IntervalIntegrable f volume 1.6 2.4
  e : ∫ t in (1.6:ℝ)..2.4, f t = v
lemma JI.add {f g a b} (p : JI f a) (q : JI g b) : JI (fun t => f t+g t) (a+b) := ⟨p.i.add q.i, by rw [intervalIntegral.integral_add p.i q.i, p.e, q.e]⟩
lemma JI.k {f a} (p : JI f a) (c : ℝ) : JI (fun t => c*f t) (c*a) := ⟨p.i.const_mul c, by simp [p.e]⟩
lemma JI.c (c : ℝ) : JI (fun _ => c) (0.8*c) := ⟨by simp, by norm_num⟩
lemma JI.sum {n} {f : ℕ → ℝ → ℝ} {a : ℕ → ℝ} (p : ∀ i < n, JI (f i) (a i)) : JI (fun t => ∑ i ∈ range n, f i t) (∑ i ∈ range n, a i) := by
  induction n with
  --> p : ∀ i < 0, JI (f i) (a i)  ⊢ JI (fun t => ∑ i ∈ range 0, f i t) (∑ i ∈ range 0, a i)
  | zero => simpa using JI.c 0
  --> ih : (∀ i < n, JI (f i) (a i)) → JI (fun t => ∑ i ∈ range n, f i t) (∑ i ∈ range n, a i)
  --> p : ∀ i < n + 1, JI (f i) (a i)
  --> ⊢ JI (fun t => ∑ i ∈ range (n + 1), f i t) (∑ i ∈ range (n + 1), a i)
  | succ n ih => simp only [sum_range_succ]; /-> ⊢ JI (fun t => ∑ i ∈ range n, f i t + f n t) (∑ i ∈ range n, a i + a n) -/ exact (ih fun i h => p i (by omega)).add (p n (by omega))
lemma r1I {A} (h : A < 6) : JI (r1 A) (rlog A 2.4-rlog A 1.6) := by
  have z : Numerics.nuc A 2 ≤ 0 := by interval_cases A <;> norm_num [Numerics.nuc, nun]
  have p t (h : t ∈ Set.uIcc (1.6:ℝ) 2.4) : 0 < t-Numerics.nuc A 2 := by rw [Set.uIcc_of_le (by norm_num)] at h; /-> h : t ∈ Set.Icc 1.6 2.4 -/ linarith [h.1]
  have i : IntervalIntegrable (r1 A) volume 1.6 2.4 := (continuousOn_const.div (by fun_prop) fun t h => by have := p t h; positivity).intervalIntegrable
  refine ⟨i, intervalIntegral.integral_eq_sub_of_hasDerivAt (fun t h => ?_) i⟩
  --> t : ℝ;  h : t ∈ Set.uIcc 1.6 2.4  ⊢ HasDerivAt (rlog A) (r1 A t) t
  have := p t h
  --> this : 0 < t - Numerics.nuc A 2
  have d := (hasDerivAt_id' t).sub_const (Numerics.nuc A 2)
  --> d : HasDerivAt (fun x => x - Numerics.nuc A 2) 1 t
  refine hdc ((d.fun_add (((d.fun_pow 2).add_const (Numerics.nuc A 0^2)).sqrt (by positivity))).log (by positivity)) ?_
  --> ⊢ r1 A t = (1 + ↑2 * (t - Numerics.nuc A 2) ^ (2 - 1) * 1 / (2 * √((t - Numerics.nuc A 2) ^ 2 + Numerics.nuc A 0 ^ 2))) / (t - Numerics.nuc A 2 + √((t - Numerics.nuc A 2) ^ 2 + Numerics.nuc A 0 ^ 2))
  unfold r1; generalize t-Numerics.nuc A 2 = u at *; norm_num; field_simp; /-> u : ℝ;  this : 0 < u  ⊢ u + √(u ^ 2 + Numerics.nuc A 0 ^ 2) = √(u ^ 2 + Numerics.nuc A 0 ^ 2) + u -/ ring
lemma RepI : JI Rep' (0.8*rep) := by
  rw [funext Repe]; convert (JI.c rep0).add (JI.sum fun A h => (r1I h).k (ZZ A)) using 1; rw [rep]; /-> ⊢ 0.8 * (rep0 + (∑ A ∈ range 6, ZZ A * (rlog A 2.4 - rlog A 1.6)) / 0.8) = 0.8 * rep0 + ∑ i ∈ range 6, ZZ i * (rlog i 2.4 - rlog i 1.6) -/ ring
lemma E3I : JI E3t E3 := JI.sum fun i _ => JI.sum fun j _ => JI.k (JI.sum fun l _ => JI.k ⟨by ii, by
  --> ⊢ ∫ (t : ℝ) in 1.6..2.4, rexp (-ug i j l * (t - uP i j 2) ^ 2) = I0 (2.4 - uP i j 2) (ug i j l) - I0 (1.6 - uP i j 2) (ug i j l)
  simp only [I0e, In]; rw [intervalIntegral.integral_interval_sub_left (by ii) (by ii), ← intervalIntegral.integral_comp_sub_right]; simp⟩ _) _
lemma enc {ψ} (h : (Mol 0).IsState ψ) : UpperSemicontinuous fun t => (Mol t).energy ψ-Rep' t := by
  obtain ⟨sm, cp, _, n1⟩ := h
  --> sm : ContDiff ℝ (↑⊤) ψ;  cp : HasCompactSupport ψ;  left✝ : (Mol 0).Allowed ψ
  --> n1 : ∫ (x : Fin 24 → Space), ψ x ^ 2 = 1
  have ct := sm.continuous; have bi := (BI.cs ct cp).sq
  --> ct : Continuous ψ;  bi : BI fun x => ψ x ^ 2
  have T i : BI fun x => ∑ d, Dp ψ i d x^2 := BI.sum fun d _ => (BI.cs (DpC sm i d) (cp.fderiv_apply ℝ _)).sq
  have I i R := hI (int1 ct cp i R)
  --> I : ∀ (i : Fin 24) (R : Space), HI (fun x => 1 / ‖x i - R‖ * ψ x ^ 2) (∫ (x : XX), 1 / ‖x i - R‖ * ψ x ^ 2)
  have A := ((HI.su fun i => (T i).h.k (1/2)).add (hI (int2 ct cp))).sub (HI.su fun i => HI.sr (n := 6) fun A _ => (I i (RN A)).k (ZZ A))
  --> A : HI (fun x => ∑ i, 1 / 2 * ∑ d, Dp ψ i d x ^ 2 + Vee x * ψ x ^ 2 - ∑ i, ∑ i_1 ∈ range 6, ZZ i_1 * (1 / ‖x i - RN i_1‖ * ψ x ^ 2)) (((∑ i, 1 / 2 * ∫ (x : XX), ∑ d, Dp ψ i d x ^ 2) + ∫ (x : XX), Vee x * ψ x ^ 2) - ∑ i, ∑ i_1 ∈ range 6, ZZ i_1 * ∫ (x : XX), 1 / ‖x i - RN i_1‖ * ψ x ^ 2)
  have e t : (Mol t).energy ψ = _ := (((A.add (HI.su fun i => (I i (p3 0 0 t)).k (-1))).add (bi.h.k (Rep' t))).cg (fun x => by simp only [kine, pote, Vn, sum_add_distrib, ← mul_sum, ← mul_assoc, ← sum_mul]; ring) rfl).e
  --> e : ∀ (t : ℝ), (Mol t).energy ψ = ((((∑ i, 1 / 2 * ∫ (x : XX), ∑ d, Dp ψ i d x ^ 2) + ∫ (x : XX), Vee x * ψ x ^ 2) - ∑ i, ∑ i_1 ∈ range 6, ZZ i_1 * ∫ (x : XX), 1 / ‖x i - RN i_1‖ * ψ x ^ 2) + ∑ i, -1 * ∫ (x : XX), 1 / ‖x i - p3 0 0 t‖ * ψ x ^ 2) + Rep' t * ∫ (x : Fin 24 → Space), ψ x ^ 2
  simp only [e, n1, mul_one, add_sub_cancel_right]
  --> ⊢ UpperSemicontinuous fun t => (((∑ i, 1 / 2 * ∫ (x : XX), ∑ d, Dp ψ i d x ^ 2) + ∫ (x : XX), Vee x * ψ x ^ 2) - ∑ i, ∑ i_1 ∈ range 6, ZZ i_1 * ∫ (x : XX), 1 / ‖x i - RN i_1‖ * ψ x ^ 2) + ∑ i, -1 * ∫ (x : XX), 1 / ‖x i - p3 0 0 t‖ * ψ x ^ 2
  refine upperSemicontinuous_const.add (upperSemicontinuous_sum fun i _ t y h => ?_)
  --> i : Fin 24;  x✝ : i ∈ univ;  t y : ℝ
  --> h : (fun x1 x2 => -1 * ∫ (x : XX), 1 / ‖x i - p3 0 0 x1‖ * ψ x ^ 2 < x2) t y
  --> ⊢ ∀ᶠ (x' : ℝ) in 𝓝 t, (fun x1 x2 => -1 * ∫ (x : XX), 1 / ‖x i - p3 0 0 x1‖ * ψ x ^ 2 < x2) x' y
  have R t := reg (r := fun x : XX => ‖x i-p3 0 0 t‖) (by fun_prop) bi.b.m (fun _ => norm_nonneg _) (I i _).i
  --> R : ∀ (t : ℝ), (∀ (n : ℕ), Integrable (fun x => ‖x i - p3 0 0 t‖ / (‖x i - p3 0 0 t‖ ^ 2 + 1 / (↑n + 1)) * ψ x ^ 2) volume) ∧ Tendsto (fun n => ∫ (x : XX), ‖x i - p3 0 0 t‖ / (‖x i - p3 0 0 t‖ ^ 2 + 1 / (↑n + 1)) * ψ x ^ 2) atTop (𝓝 (∫ (x : XX), 1 / ‖x i - p3 0 0 t‖ * ψ x ^ 2))
  obtain ⟨n, h⟩ := (((R t).2.const_mul (-1)).eventually_lt_const h).exists
  --> n : ℕ;  h : -1 * ∫ (x : XX), ‖x i - p3 0 0 t‖ / (‖x i - p3 0 0 t‖ ^ 2 + 1 / (↑n + 1)) * ψ x ^ 2 < y
  have C : Continuous fun t => ∫ x : XX, ‖x i-p3 0 0 t‖/(‖x i-p3 0 0 t‖^2+1/(n+1))*ψ x^2 := by
    refine continuous_of_dominated (fun t => ((R t).1 n).1) (fun t => ae_of_all _ fun x => ?_) (bi.k (n+1)).i (ae_of_all _ fun x => .mul (.div (by unfold p3; fun_prop) (by unfold p3; fun_prop) fun _ => by positivity) continuous_const)
    --> h✝ : (fun x1 x2 => -1 * ∫ (x : XX), 1 / ‖x i - p3 0 0 x1‖ * ψ x ^ 2 < x2) t✝ y
    --> h : -1 * ∫ (x : XX), ‖x i - p3 0 0 t✝‖ / (‖x i - p3 0 0 t✝‖ ^ 2 + 1 / (↑n + 1)) * ψ x ^ 2 < y;  x : XX
    --> ⊢ ‖‖x i - p3 0 0 t‖ / (‖x i - p3 0 0 t‖ ^ 2 + 1 / (↑n + 1)) * ψ x ^ 2‖ ≤ (↑n + 1) * ψ x ^ 2
    rw [Real.norm_of_nonneg (by positivity)]; gcongr; rw [div_le_iff₀ (by positivity), mul_add, mul_one_div_cancel (by positivity)]
    --> ⊢ ‖x i - p3 0 0 t‖ ≤ (↑n + 1) * ‖x i - p3 0 0 t‖ ^ 2 + 1
    generalize ‖x i-p3 0 0 t‖ = r; /-> r : ℝ  ⊢ r ≤ (↑n + 1) * r ^ 2 + 1 -/ nlinarith [sq_nonneg (r-1), mul_nonneg n.cast_nonneg (sq_nonneg r)]
  filter_upwards [((C.tendsto t).const_mul (-1)).eventually_lt_const h] with s h
  --> s : ℝ;  h : -1 * ∫ (x : XX), ‖x i - p3 0 0 s‖ / (‖x i - p3 0 0 s‖ ^ 2 + 1 / (↑n + 1)) * ψ x ^ 2 < y
  --> ⊢ -1 * ∫ (x : XX), 1 / ‖x i - p3 0 0 s‖ * ψ x ^ 2 < y
  have := (hI ((R s).1 n)).le (I i (p3 0 0 s)) fun x => mul_le_mul_of_nonneg_right (reg_le (norm_nonneg _) (by positivity)) (sq_nonneg _)
  --> this : ∫ (x : XX), ‖x i - p3 0 0 s‖ / (‖x i - p3 0 0 s‖ ^ 2 + 1 / (↑n + 1)) * ψ x ^ 2 ≤ ∫ (x : XX), 1 / ‖x i - p3 0 0 s‖ * ψ x ^ 2
  linarith
def Lin (j : ℕ) (t : ℝ) := (1-(5*t-8-j))*EL j+(5*t-8-j)*EL (j+1)
def tj (j : ℕ) : ℝ := 1.6+j/5
lemma tjm : Monotone tj := fun a b h => by unfold tj; /-> ⊢ 1.6 + ↑a / 5 ≤ 1.6 + ↑b / 5 -/ gcongr
variable (F : Facts)
include F
lemma cne (t) : ((Mol t).energy '' {ψ | (Mol t).IsState ψ}).Nonempty := by obtain ⟨φ, h, _⟩ := upper F (t := t) (lt_add_one _); /-> φ : (Fin 24 → Space) → ℝ;  h : (Mol t).IsState φ;  right✝ : (Mol t).energy φ < E1 - 2 * E3t t + Rep' t + 1 -/ exact ⟨_, φ, h, rfl⟩
lemma clb {j t} (h : j < 4) (k : t ∈ Set.Icc (tj j) (tj (j+1))) : Lin j t+Rep' t ∈ lowerBounds ((Mol t).energy '' {ψ | (Mol t).IsState ψ}) := by
  rintro _ ⟨ψ, s, rfl⟩; obtain ⟨a, b⟩ := k; unfold tj at a b; push_cast at b
  --> ψ : (Fin 24 → Space) → ℝ;  s : ψ ∈ {ψ | (Mol t).IsState ψ};  a : 1.6 + ↑j / 5 ≤ t
  --> b : t ≤ 1.6 + (↑j + 1) / 5  ⊢ Lin j t + Rep' t ≤ (Mol t).energy ψ
  exact lower F h (by linarith) (by linarith) (by ring) s
lemma cle {j t ψ} (h : j < 4) (k : t ∈ Set.Icc (tj j) (tj (j+1))) (s : (Mol t).IsState ψ) : curve t ≤ (Mol t).energy ψ := csInf_le ⟨_, clb F h k⟩ ⟨ψ, s, rfl⟩
def Ce (t : ℝ) := curve t-Rep' t
lemma cpiece {j} (h : j < 4) : IntervalIntegrable Ce volume (tj j) (tj (j+1)) ∧ (EL j+EL (j+1))/10 ≤ ∫ t in tj j..tj (j+1), Ce t ∧ ∫ t in tj j..tj (j+1), Ce t ≤ ∫ t in tj j..tj (j+1), E1+ -2*E3t t := by
  have le := tjm j.le_succ
  --> le : tj j ≤ tj j.succ
  have L t k : Lin j t ≤ Ce t := le_sub_iff_add_le.2 (le_csInf (cne F t) (clb F h k))
  have U t (k : t ∈ Set.Icc (tj j) (tj (j+1))) : Ce t ≤ E1+ -2*E3t t := by
    by_contra! c; unfold Ce at c
    --> c : E1 + -2 * E3t t < curve t - Rep' t  ⊢ False
    obtain ⟨φ, s, e⟩ := upper F (t := t) (e := curve t) (by linarith); /-> φ : (Fin 24 → Space) → ℝ;  s : (Mol t).IsState φ;  e : (Mol t).energy φ < curve t -/ exact e.not_ge (cle F h k s)
  have M : UpperSemicontinuous fun t : Set.Icc (tj j) (tj (j+1)) => Ce t := fun t y e => by
    --> t : ↑(Set.Icc (tj j) (tj (j + 1)));  y : ℝ;  e : (fun x1 x2 => (fun t => Ce ↑t) x1 < x2) t y
    --> ⊢ ∀ᶠ (x' : ↑(Set.Icc (tj j) (tj (j + 1)))) in 𝓝 t, (fun x1 x2 => (fun t => Ce ↑t) x1 < x2) x' y
    obtain ⟨_, ⟨ψ, s, rfl⟩, e⟩ := exists_lt_of_csInf_lt (cne F t) (sub_lt_iff_lt_add.1 e)
    --> ψ : (Fin 24 → Space) → ℝ;  s : ψ ∈ {ψ | (Mol ↑t).IsState ψ};  e : (Mol ↑t).energy ψ < y + Rep' ↑t
    filter_upwards [(continuous_subtype_val.tendsto t).eventually (enc (ψ := ψ) s t.1 y (sub_lt_iff_lt_add.2 e))] with u e
    --> u : ↑(Set.Icc (tj j) (tj (j + 1)));  e : (Mol ↑u).energy ψ - Rep' ↑u < y  ⊢ Ce ↑u < y
    exact lt_of_le_of_lt (sub_le_sub_right (cle F h u.2 s) _) e
  have c1 : Continuous (Lin j) := by unfold Lin; /-> ⊢ Continuous fun t => (1 - (5 * t - 8 - ↑j)) * EL j + (5 * t - 8 - ↑j) * EL (j + 1) -/ fun_prop
  have c2 : Continuous fun t => E1+ -2*E3t t := by unfold E3t; /-> ⊢ Continuous fun t => E1 + -2 * ∑ i ∈ range nu, ∑ j ∈ range nu, uD i j * ∑ l ∈ range (ln 14), uk i j l * rexp (-ug i j l * (t - uP i j 2) ^ 2) -/ fun_prop
  have I : IntervalIntegrable Ce volume (tj j) (tj (j+1)) := (intervalIntegrable_iff_integrableOn_Icc_of_le le).2 (integrable_of_le_of_le (aemeasurable_restrict_of_measurable_subtype measurableSet_Icc M.measurable).aestronglyMeasurable (ae_restrict_of_forall_mem measurableSet_Icc L) (ae_restrict_of_forall_mem measurableSet_Icc U) c1.integrableOn_Icc c2.integrableOn_Icc)
  refine ⟨I, le_trans (le_of_eq ?_) (intervalIntegral.integral_mono_on le (c1.intervalIntegrable _ _) I L), intervalIntegral.integral_mono_on le I (c2.intervalIntegrable _ _) U⟩
  --> ⊢ (EL j + EL (j + 1)) / 10 = ∫ (u : ℝ) in tj j..tj (j + 1), Lin j u
  simp only [show ∀ t, Lin j t = 5*(EL (j+1)-EL j)*t+((9+j)*EL j-(8+j)*EL (j+1)) from fun t => by unfold Lin; /-> t : ℝ  ⊢ (1 - (5 * t - 8 - ↑j)) * EL j + (5 * t - 8 - ↑j) * EL (j + 1) = 5 * (EL (j + 1) - EL j) * t + ((9 + ↑j) * EL j - (8 + ↑j) * EL (j + 1)) -/ ring]
  --> ⊢ (EL j + EL (j + 1)) / 10 = ∫ (u : ℝ) in tj j..tj (j + 1), 5 * (EL (j + 1) - EL j) * u + ((9 + ↑j) * EL j - (8 + ↑j) * EL (j + 1))
  rw [intervalIntegral.integral_add (by ii) (by ii), intervalIntegral.integral_const_mul, integral_id, intervalIntegral.integral_const]; simp [tj]; /-> ⊢ (EL j + EL (j + 1)) / 10 = 5 * (EL (j + 1) - EL j) * (((1.6 + (↑j + 1) / 5) ^ 2 - (1.6 + ↑j / 5) ^ 2) / 2) + ((↑j + 1) / 5 - ↑j / 5) * … -/ ring
lemma final : (EL 0+2*EL 1+2*EL 2+2*EL 3+EL 4)/8+rep ≤ quantity ∧ quantity ≤ E1-2*E3/0.8+rep := by
  have i j h := (cpiece F (j := j) h).1
  --> i : ∀ j < 4, IntervalIntegrable Ce volume (tj j) (tj (j + 1))
  have I := IntervalIntegrable.trans_iterate i
  --> I : IntervalIntegrable Ce volume (tj 0) (tj 4)
  have L := srl fun j h => (cpiece F h).2.1; have U := srl fun j h => (cpiece F h).2.2
  --> L : ∑ i ∈ range 4, (EL i + EL (i + 1)) / 10 ≤ ∑ i ∈ range 4, ∫ (t : ℝ) in tj i..tj (i + 1), Ce t
  --> U : ∑ i ∈ range 4, ∫ (t : ℝ) in tj i..tj (i + 1), Ce t ≤ ∑ i ∈ range 4, ∫ (t : ℝ) in tj i..tj (i + 1), E1 + -2 * E3t t
  rw [intervalIntegral.sum_integral_adjacent_intervals i] at L U
  --> L : ∑ i ∈ range 4, (EL i + EL (i + 1)) / 10 ≤ ∫ (x : ℝ) in tj 0..tj 4, Ce x
  --> U : ∫ (x : ℝ) in tj 0..tj 4, Ce x ≤ ∑ i ∈ range 4, ∫ (t : ℝ) in tj i..tj (i + 1), E1 + -2 * E3t t
  rw [intervalIntegral.sum_integral_adjacent_intervals fun _ _ => by unfold E3t; ii] at U
  --> U : ∫ (x : ℝ) in tj 0..tj 4, Ce x ≤ ∫ (x : ℝ) in tj 0..tj 4, E1 + -2 * E3t x
  rw [show tj 0 = 1.6 by norm_num [tj], show tj 4 = 2.4 by norm_num [tj]] at I L U
  --> I : IntervalIntegrable Ce volume 1.6 2.4
  --> L : ∑ i ∈ range 4, (EL i + EL (i + 1)) / 10 ≤ ∫ (x : ℝ) in 1.6..2.4, Ce x
  --> U : ∫ (x : ℝ) in 1.6..2.4, Ce x ≤ ∫ (x : ℝ) in 1.6..2.4, E1 + -2 * E3t x
  rw [((JI.c E1).add (E3I.k (-2))).e] at U
  --> U : ∫ (x : ℝ) in 1.6..2.4, Ce x ≤ 0.8 * E1 + -2 * E3
  have e := ((JI.mk I rfl).add RepI).e
  --> e : ∫ (t : ℝ) in 1.6..2.4, Ce t + Rep' t = (∫ (t : ℝ) in 1.6..2.4, Ce t) + 0.8 * rep
  conv_lhs at e => simp only [Ce, sub_add_cancel]
  --> e : ∫ (t : ℝ) in 1.6..2.4, curve t = (∫ (t : ℝ) in 1.6..2.4, Ce t) + 0.8 * rep
  rw [quantity, e]; generalize intervalIntegral Ce _ _ _ = z at *
  --> z : ℝ;  L : ∑ i ∈ range 4, (EL i + EL (i + 1)) / 10 ≤ z;  U : z ≤ 0.8 * E1 + -2 * E3
  --> e : ∫ (t : ℝ) in 1.6..2.4, curve t = z + 0.8 * rep
  --> ⊢ … ≤ (z + 0.8 * rep) / (2.4 - 1.6) ∧ (z + 0.8 * rep) / (2.4 - 1.6) ≤ E1 - 2 * E3 / 0.8 + rep
  norm_num [sum_range_succ] at L U ⊢; /-> L : (EL 0 + EL 1) / 10 + (EL 1 + EL 2) / 10 + (EL 2 + EL 3) / 10 + (EL 3 + EL 4) / 10 ≤ z;  U : z + 2 * E3 ≤ 4 / 5 * E1  ⊢ … ≤ (z + 4 / 5 * rep) / (4 / 5) ∧ (z + 4 / 5 * rep) / (4 / 5) ≤ E1 - 2 * E3 / (4 / 5) + rep -/ constructor <;> linarith
end
end
theorem main : Facts → Claim (-169.601587) ∧ ¬Claim (-156.281445) :=
  fun F => ⟨F.LB.trans (final F).1, not_le.2 ((final F).2.trans_lt F.UB)⟩
```
